# HeNH₂⁶⁺: pair contact: bounds proved in Lean

## Problem

I want rigorous lower and upper bounds on the density of electron pairs at contact in the ground state of HeNH₂⁶⁺ in a three-dimensional arrangement. That is the mean of δ(rᵢ − rⱼ) summed over the pairs of electrons, in bohr⁻³. The Hamiltonian is the nonrelativistic Coulomb one, with fixed point nuclei, whose positions the Lean file below gives in bohr. If the lowest level is degenerate, I want the least value over its real wave functions.

## Result

The exact value is between 0 and 19.167.

## The claim in Lean 4

```lean
import Mathlib

open MeasureTheory

abbrev Space := EuclideanSpace ℝ (Fin 3)

/-- `N` quantum particles: their masses, their potential energy, and a condition on their wave function. -/
structure Particles (N : ℕ) where
  mass : Fin N → ℝ
  potential : (Fin N → Space) → ℝ
  Allowed : ((Fin N → Space) → ℝ) → Prop

def Particles.IsState {N : ℕ} (S : Particles N) (ψ : (Fin N → Space) → ℝ) : Prop :=
  ContDiff ℝ (⊤ : ℕ∞) ψ ∧ HasCompactSupport ψ ∧ S.Allowed ψ ∧ ∫ x, ψ x ^ 2 = 1

noncomputable def kinetic {N : ℕ} (mass : Fin N → ℝ) (ψ : (Fin N → Space) → ℝ)
    (x : Fin N → Space) : ℝ :=
  ∑ i, ∑ k, fderiv ℝ ψ x (Pi.single i (EuclideanSpace.single k 1)) ^ 2 / (2 * mass i)

noncomputable def Particles.energy {N : ℕ} (S : Particles N) (ψ : (Fin N → Space) → ℝ) : ℝ :=
  ∫ x, (kinetic S.mass ψ x + S.potential x * ψ x ^ 2)

noncomputable def Particles.groundEnergy {N : ℕ} (S : Particles N) : ℝ :=
  sInf (S.energy '' {ψ | S.IsState ψ})

/-- The Pauli principle for electrons, of which the first `up` have spin up and the rest spin down. -/
def Pauli {N : ℕ} (up : ℕ) (ψ : (Fin N → Space) → ℝ) : Prop :=
  ∀ i j : Fin N, i ≠ j → (i.val < up ↔ j.val < up) → ∀ x, ψ (x ∘ Equiv.swap i j) = -ψ x

/-- The Coulomb energy of electrons at `x`, among nuclei given as (charge, position). -/
noncomputable def coulomb {N : ℕ} (nuclei : List (ℝ × Space)) (x : Fin N → Space) : ℝ :=
  ∑ i, ((∑ j ∈ Finset.Iio i, 1 / ‖x i - x j‖) - (nuclei.map fun n => n.1 / ‖x i - n.2‖).sum)

/-- The Coulomb repulsion of the nuclei, with each pair counted once. -/
noncomputable def nuclearRepulsion : List (ℝ × Space) → ℝ
  | [] => 0
  | n :: rest => (rest.map fun m => n.1 * m.1 / ‖n.2 - m.2‖).sum + nuclearRepulsion rest

/-- `N` electrons, `up` of them with spin up, among fixed nuclei. -/
noncomputable def molecule (N up : ℕ) (nuclei : List (ℝ × Space)) : Particles N where
  mass _ := 1
  potential x := coulomb nuclei x + nuclearRepulsion nuclei
  Allowed := Pauli up

/-- The same particles, with a further condition on their wave function. -/
def Particles.restrict {N : ℕ} (S : Particles N) (P : ((Fin N → Space) → ℝ) → Prop) : Particles N :=
  { S with Allowed := fun ψ => S.Allowed ψ ∧ P ψ }

/-- The same particles, with `V` added to their potential energy. -/
def Particles.perturb {N : ℕ} (S : Particles N) (V : (Fin N → Space) → ℝ) : Particles N :=
  { S with potential := fun x => S.potential x + V x }

/-- The energy levels, by the min-max principle. They are counted from 0, with multiplicity. -/
noncomputable def Particles.level {N : ℕ} (S : Particles N) (k : ℕ) : ℝ :=
  sInf {E | ∃ ψ : Fin (k + 1) → (Fin N → Space) → ℝ, ∀ c : Fin (k + 1) → ℝ, ∑ a, c a ^ 2 = 1 →
    S.IsState (∑ a, c a • ψ a) ∧ S.energy (∑ a, c a • ψ a) ≤ E}

noncomputable def mean {N : ℕ} (f ψ : (Fin N → Space) → ℝ) : ℝ :=
  ∫ x, f x * ψ x ^ 2

/-- The value of `A` in the ground state, or its least value if there are several: the lower limit of
`A ψ` as the energy of `ψ` tends to the lowest. -/
noncomputable def Particles.groundValue {N : ℕ} (S : Particles N) (A : ((Fin N → Space) → ℝ) → ℝ) : ℝ :=
  sSup {a | ∃ ε > 0, ∀ ψ, S.IsState ψ → S.energy ψ ≤ S.groundEnergy + ε → a ≤ A ψ}

/-- The ground state's mean of a singular function, given as the limit of `f a` as `a` falls to 0. -/
noncomputable def Particles.singularMean {N : ℕ} (S : Particles N)
    (f : ℝ → (Fin N → Space) → ℝ) : ℝ :=
  Filter.liminf (fun a => S.groundValue (mean (f a))) (nhdsWithin 0 (Set.Ioi 0))

/-- As `a` falls to 0, `spike a ‖y‖` tends to Dirac's delta function in three dimensions. -/
noncomputable def spike (a r : ℝ) : ℝ :=
  3 * a ^ 2 / (4 * Real.pi * Real.sqrt (r ^ 2 + a ^ 2) ^ 5)

/-- The sum of `g` of the distance over the pairs of electrons, with each pair counted once. -/
noncomputable def pairSum {N : ℕ} (g : ℝ → ℝ) (x : Fin N → Space) : ℝ :=
  ∑ i, ∑ j ∈ Finset.Iio i, g ‖x i - x j‖

noncomputable def nuclei : List (ℝ × Space) :=
  [(7, !₂[0.035, 0.012, 1.32]), (2, !₂[-0.393, 0.284, -1.731]), (1, !₂[0.423, 0.975, -3.275]),
   (1, !₂[0.119, -1.624, -2.505])]

noncomputable def quantity : ℝ :=
  (molecule 5 3 nuclei).singularMean fun a => pairSum (spike a)

def Claim (bound : ℝ) : Prop :=
  bound ≤ quantity
```

## Numerical facts

These assertions were checked in ball arithmetic. The proof assumes them, as the proposition `Facts` about exact real numbers, with their definitions in the namespace `Numerics`. A body of `...` stands for an array in the certificate.

```python
# Left out here: 87 repetitive lines, which define qm_gauss_derivative, qm_gauss_coefficient, qm_boys_down, qm_hermite_coulomb, qm_expansion, qm_product, qm_overlap, qm_slopes, qm_triple, qm_cell, qm_below_gaussian, qm_below_shell and more.

def nprim(t: Nat) -> Nat: ...
def plog(t: Nat, p: Nat) -> Real: ...
def px(t: Nat, p: Nat, k: Nat) -> Real: ...
def NB() -> Nat: ...
@table(7, NB())
def pa(t: Nat, p: Nat) -> Real:
    return exp(plog(t, p))
def dd3(x: Real, y: Real, z: Real) -> Real:
    return x * x + y * y + z * z
PI = pi
def gov(a: Real, b: Real, d: Real) -> Real:
    u = a + b
    return PI / u * sqrt(PI / u) * exp(-(a * b / u * d))
def gkin(a: Real, b: Real, d: Real) -> Real:
    return a * b / (a + b) * (3 - 2 * (a * b / (a + b)) * d) * gov(a, b, d)
def gkk(a: Real, b: Real, d: Real) -> Real:
    u = a * b / (a + b)
    return u * u * (15 - 20 * u * d + 4 * u * u * d * d) * gov(a, b, d)
def pdist(s: Nat, p: Nat, t: Nat, q: Nat) -> Real:
    return dd3(px(s, p, 0) - px(t, q, 0), px(s, p, 1) - px(t, q, 1), px(s, p, 2) - px(t, q, 2))
def NX(c: Nat, k: Nat) -> Real:
    return (0.035 if k == 0 else 0.012 if k == 1 else 1.32) if c == 0 else (-0.393 if k == 0 else 0.284 if k == 1 else -1.731) if c == 1 else (0.423 if k == 0 else 0.975 if k == 1 else -3.275) if c == 2 else (0.119 if k == 0 else -1.624 if k == 1 else -2.505)
def NZ(c: Nat) -> Real:
    return real(7) if c == 0 else real(2) if c == 1 else real(1)
@table(7, NB(), NB())
def pw(t: Nat, p: Nat, q: Nat) -> Real:
    return exp(-(pa(t, p) * pa(t, q) / (pa(t, p) + pa(t, q)) * pdist(t, p, t, q)))
@table(7, NB(), NB(), 3)
def pc(t: Nat, p: Nat, q: Nat, k: Nat) -> Real:
    return (pa(t, p) * px(t, p, k) + pa(t, q) * px(t, q, k)) / (pa(t, p) + pa(t, q))
def cdist(t: Nat, p: Nat, q: Nat, r: Nat, s: Nat) -> Real:
    return dd3(pc(t, p, q, 0) - pc(t, r, s, 0), pc(t, p, q, 1) - pc(t, r, s, 1), pc(t, p, q, 2) - pc(t, r, s, 2))
def pid(p: Nat, q: Nat) -> Nat: ...
def pfst(a: Nat) -> Nat: ...
def psnd(a: Nat) -> Nat: ...
def npair(t: Nat) -> Nat:
    return nprim(t) * (nprim(t) + 1) // 2
assert all((pfst(pid(p, q)) == p and psnd(pid(p, q)) == q) or (pfst(pid(p, q)) == q and psnd(pid(p, q)) == p) for t in range(7) for p in range(nprim(t)) for q in range(nprim(t)))

def tn(t: Nat) -> Nat: ...
def tof(t: Nat) -> Nat: ...
def tcen(k: Nat) -> Nat: ...
def te0(k: Nat) -> Real: ...
def td(k: Nat) -> Real: ...
def th0(c: Nat) -> Real: ...
def Zp(c: Nat) -> Real: ...
def heta(c: Nat) -> Real: ...
def hb(c: Nat) -> Real: ...
def fty(i: Nat) -> Nat: ...
def fof(t: Nat) -> Nat: ...
def fC(i: Nat, p: Nat) -> Real: ...
def fA(i: Nat, j: Nat) -> Real: ...
def fK(i: Nat, j: Nat) -> Real: ...
def he(i: Nat, j: Nat) -> Real: ...
def NF() -> Nat: ...
def NJ() -> Nat: ...
def NM() -> Nat: ...
def slack() -> Real: ...
def nsh(c: Nat) -> Nat:
    return 4 if c == 0 else 3
def nzc(c: Nat) -> Nat:
    return 30 if c == 0 else 14
def th(t: Nat) -> Real:
    return th0(t) if t < 4 else sum(th0(c) for c in range(4)) if t == 4 else 0
def te(k: Nat) -> Real:
    return abs(te0(k))
@table(tn(4) + 1, 3)
def tx(k: Nat, l: Nat) -> Real:
    return NX(tcen(k), l)
@table(6, NB(), tn(4) + 1)
def xa(t: Nat, p: Nat, k: Nat) -> Real:
    return pa(t, p) + te(k)
@table(6, NB(), tn(4) + 1)
def xw(t: Nat, p: Nat, k: Nat) -> Real:
    return td(k) * exp(-(pa(t, p) * te(k) / xa(t, p, k) * dd3(px(t, p, 0) - tx(k, 0), px(t, p, 1) - tx(k, 1), px(t, p, 2) - tx(k, 2))))
@table(6, NB(), tn(4) + 1, 3)
def xc(t: Nat, p: Nat, k: Nat, l: Nat) -> Real:
    return (pa(t, p) * px(t, p, l) + te(k) * tx(k, l)) / xa(t, p, k)
def yG(s: Nat, p: Nat, b: Real, x: Real, y: Real, z: Real) -> Real:
    return th(s) * gkin(pa(s, p), b, dd3(px(s, p, 0) - x, px(s, p, 1) - y, px(s, p, 2) - z)) + sum(xw(s, p, tof(s) + k) * gov(xa(s, p, tof(s) + k), b, dd3(xc(s, p, tof(s) + k, 0) - x, xc(s, p, tof(s) + k, 1) - y, xc(s, p, tof(s) + k, 2) - z)) for k in range(tn(s)))
def yK(s: Nat, p: Nat, b: Real, x: Real, y: Real, z: Real) -> Real:
    return th(s) * gkk(pa(s, p), b, dd3(px(s, p, 0) - x, px(s, p, 1) - y, px(s, p, 2) - z)) + sum(xw(s, p, tof(s) + k) * gkin(b, xa(s, p, tof(s) + k), dd3(x - xc(s, p, tof(s) + k, 0), y - xc(s, p, tof(s) + k, 1), z - xc(s, p, tof(s) + k, 2))) for k in range(tn(s)))
def msh(i: Nat) -> Real:
    return 0 if i == 0 else exp(real(i) / 1000 - 17)
def Pup(c: Nat, r: Real, R: Real, k: Nat) -> Real:
    return qm_below_poles(heta(c), -NZ(c), 4, r, R, k) + sum(qm_below_gaussian(-td(tof(c) + j), te(tof(c) + j), 4, r, R, k) for j in range(tn(c)))
def levc(c: Nat) -> Real:
    return th0(c) * (Zp(c) / th0(c) / (real(nsh(c)) + 1)) ** 2 / 2 + 0.0001
def Plo(c: Nat, r: Real, R: Real, k: Nat) -> Real:
    return qm_below_poles(0, Zp(c), 4, r, R, k) + sum(qm_below_gaussian(td(tof(c) + j) - (levc(c) if j == 0 else 0), te(tof(c) + j), 4, r, R, k) for j in range(tn(c)))
def mshh(i: Nat) -> Real:
    return 0 if i == 26000 else msh(i)
assert all(0 < th0(c) and 0 < Zp(c) and 0 < heta(c) and all(tcen(tof(c) + k) == c for k in range(tn(c))) and all(fty(fof(c) + i) == c and fof(c) + i < NF() for i in range(nzc(c))) for c in range(4))
assert tof(0) == 0 and tof(1) == tn(0) and tof(2) == tn(0) + tn(1) and tof(3) == tn(0) + tn(1) + tn(2) and tof(4) == 0 and tn(4) == tn(0) + tn(1) + tn(2) + tn(3) and tn(5) == 1 and td(tof(5)) == 1 and te0(tof(5)) == 0 and 0 < slack() and sum(th0(c) + 8 * heta(c) for c in range(4)) <= 1 and all(fty(fof(4) + i) == 4 and fof(4) + i < NF() for i in range(NJ())) and all(fty(i) == 5 and i < NF() for i in range(NM()))
assert all(-hb(c) <= Pup(c, mshh(i), mshh(i + 1), 0) + sum(min(0, Pup(c, mshh(i), mshh(i + 1), k + 1)) for k in range(4)) for c in range(4) for i in range(26000))
assert all(-0.0001 <= Plo(c, mshh(i), mshh(i + 1), 0) + sum(min(0, Plo(c, mshh(i), mshh(i + 1), k + 1)) for k in range(4)) for c in range(4) for i in range(26000))
@table(6, NB(), 6, NB())
def YB(s: Nat, p: Nat, t: Nat, q: Nat) -> Real:
    return yG(s, p, pa(t, q), px(t, q, 0), px(t, q, 1), px(t, q, 2)) if p < nprim(s) and q < nprim(t) else 0
@table(6, NB(), NF())
def YB1(s: Nat, p: Nat, j: Nat) -> Real:
    return sum(fC(j, q) * YB(s, p, fty(j), q) for q in range(nprim(fty(j))))
@table(NF(), NF())
def Dm(i: Nat, j: Nat) -> Real:
    return sum(fC(i, p) * YB1(fty(i), p, j) for p in range(nprim(fty(i))))
assert all(psd(nzc(c), lambda i, j: -Dm(fof(c) + i, fof(c) + j) - (real(1) if i == j else 0)) for c in range(4))
@table(tn(4) + 1, tn(4) + 1)
def tE(k: Nat, l: Nat) -> Real:
    return -(te(k) * te(l) * dd3(tx(k, 0) - tx(l, 0), tx(k, 1) - tx(l, 1), tx(k, 2) - tx(l, 2)))
@table(tn(4) + 1, tn(4) + 1)
def tS(k: Nat, l: Nat) -> Real:
    return te(k) + te(l)
def cen(s: Nat, p: Nat, t: Nat, q: Nat, k: Nat) -> Real:
    return (pa(s, p) * px(s, p, k) + pa(t, q) * px(t, q, k)) / (pa(s, p) + pa(t, q))
def vvf(u: Real, e: Real) -> Real:
    return exp(e / u) / (u * sqrt(u))
def VV(s: Nat, t: Nat, a: Real, x: Real, y: Real, z: Real) -> Real:
    @table(tn(4) + 1)
    def B(k: Nat) -> Real:
        return -(a * te(k) * dd3(x - tx(k, 0), y - tx(k, 1), z - tx(k, 2)))
    def F(k: Nat, l: Nat) -> Real:
        return vvf(a + tS(k, l), B(k) + B(l) + tE(k, l))
    return PI * sqrt(PI) * (sum(td(tof(s) + k) * (2 * sum(td(tof(s) + l) * F(tof(s) + k, tof(s) + l) for l in range(k)) + td(tof(s) + k) * F(tof(s) + k, tof(s) + k)) for k in range(tn(s))) if s == t else sum(td(tof(s) + k) * sum(td(tof(t) + l) * F(tof(s) + k, tof(t) + l) for l in range(tn(t))) for k in range(tn(s))))
@table(NB(), NB(), 6, 6)
def YY(p: Nat, q: Nat, s: Nat, t: Nat) -> Real:
    return th(t) * yK(s, p, pa(t, q), px(t, q, 0), px(t, q, 1), px(t, q, 2)) + th(s) * sum(xw(t, q, tof(t) + k) * gkin(pa(s, p), xa(t, q, tof(t) + k), dd3(px(s, p, 0) - xc(t, q, tof(t) + k, 0), px(s, p, 1) - xc(t, q, tof(t) + k, 1), px(s, p, 2) - xc(t, q, tof(t) + k, 2))) for k in range(tn(t))) + exp(-(pa(s, p) * pa(t, q) / (pa(s, p) + pa(t, q)) * pdist(s, p, t, q))) * VV(s, t, pa(s, p) + pa(t, q), cen(s, p, t, q, 0), cen(s, p, t, q, 1), cen(s, p, t, q, 2)) if p < nprim(s) and q < nprim(t) and q <= p else 0
@table(6, NB(), NF())
def YY1(s: Nat, p: Nat, j: Nat) -> Real:
    return sum(fC(j, q) * (YY(p, q, s, fty(j)) if q <= p else YY(q, p, fty(j), s)) for q in range(nprim(fty(j))))
@table(NF(), NF())
def Sm(i: Nat, j: Nat) -> Real:
    return sum(fC(i, p) * YY1(fty(i), p, j) for p in range(nprim(fty(i))))
def dl(i: Nat, j: Nat) -> Real:
    return real(1) if i == j else real(0)
@table(NF(), NF())
def AD(i: Nat, k: Nat) -> Real:
    return sum(Dm(k, fof(4) + l) * fA(i, l) for l in range(NJ()))
@table(NF(), NF())
def KS(i: Nat, k: Nat) -> Real:
    return sum(Sm(k, l) * fK(i, l) for l in range(NF()))
@table(NF(), NM())
def EH(i: Nat, k: Nat) -> Real:
    return sum(he(k, l) * dl(i, l) for l in range(NM()))
def FIN(i: Nat, j: Nat) -> Real:
    return sum(fA(i, k) * (2 * dl(j, fof(4) + k) - AD(j, fof(4) + k)) for k in range(NJ())) - sum(sum((dl(i, fof(c) + k) - AD(i, fof(c) + k)) * (dl(j, fof(c) + k) - AD(j, fof(c) + k)) for k in range(nzc(c))) for c in range(4)) + slack() * sum(fK(i, k) * (2 * dl(j, k) - KS(j, k)) for k in range(NF())) - sum(dl(i, k) * EH(j, k) for k in range(NM()))
assert psd(NF(), lambda i, j: FIN(i, j))
mu0 = -(slack() + sum(hb(c) for c in range(4)))
assert all(0 < tn(c) and te0(tof(c)) == 0 for c in range(4))

def XQ0(a: Nat) -> Real: ...
def XS0(a: Nat) -> Real: ...
def XT0(a: Nat) -> Real: ...
def XC0(a: Nat) -> Real: ...
def XN(p: Nat, q: Nat) -> Real: ...
def XH(p: Nat, q: Nat) -> Real: ...
def XV(p: Nat, q: Nat) -> Real: ...
def Xt() -> Real: ...
def tri(a: Nat, b: Nat) -> Nat:
    return a * (a + 1) // 2 + b if b <= a else b * (b + 1) // 2 + a
def ix4(p: Nat, q: Nat, r: Nat, s: Nat) -> Nat:
    return tri(p * NM() + q, r * NM() + s)
def XQ(p: Nat, q: Nat, r: Nat, s: Nat) -> Real:
    return XQ0(min(ix4(p, q, r, s), ix4(q, p, s, r)))
def XS(p: Nat, q: Nat, r: Nat, s: Nat) -> Real:
    return XS0(ix4(p, q, r, s))
def XT(p: Nat, q: Nat, r: Nat, s: Nat) -> Real:
    return XT0(ix4(p, q, r, s))
def S2b(p: Nat, q: Nat) -> Real:
    return sum(XS(p, q, r, s) * XV(r, s) + XS(r, s, p, q) * XV(r, s) for r in range(NM()) for s in range(NM()))
def A2(p: Nat, q: Nat, r: Nat, s: Nat) -> Real:
    return XQ(p, q, r, s) + XS(p, r, s, q) - XT(p, r, s, q) / 2 - XT(p, s, r, q) - dl(q, s) * XN(p, r)
def A1(p: Nat, q: Nat) -> Real:
    return sum(XS(p, r, q, r) + 3 * XT(p, r, q, r) / 2 - 2 * XQ(p, r, q, r) - 2 * XQ(r, p, r, q) + XQ(p, r, r, q) + XQ(r, p, q, r) for r in range(NM())) - S2b(p, q) + 4 * XN(p, q) - XH(p, q) - dl(p, q) * Xt()
A0 = sum(4 * XQ(p, q, p, q) - 2 * XQ(p, q, q, p) + sum(XS(p, q, r, s) * XV(p, q) * XV(r, s) for r in range(NM()) for s in range(NM())) + 2 * dl(p, q) * XH(p, q) for p in range(NM()) for q in range(NM())) + 5 * Xt()
MM = NM() * NM()
assert psd(MM, lambda a, b: XQ(a // NM(), a % NM(), b // NM(), b % NM()))
assert psd(MM, lambda a, b: XS(a // NM(), a % NM(), b // NM(), b % NM()))
assert psd(MM, lambda a, b: XT(a // NM(), a % NM(), b // NM(), b % NM()))
assert psd(NM(), lambda a, b: XN(a, b))
assert psd(NM(), lambda a, b: XH(a, b))
assert psd(NM(), lambda a, b: he(a, b) - A1(a, b))
assert 0 <= Xt()

def rs() -> Real: ...
def rk() -> Real: ...
def rl() -> Real: ...
def rn() -> Real: ...
def rz() -> Real: ...
def rD() -> Real: ...
def m0() -> Real: ...
def mc0(k: Nat) -> Real: ...
def ma0(k: Nat) -> Real: ...
def rsig(i: Nat) -> Real: ...
def mfun(r: Real) -> Real:
    return m0() + sum(abs(mc0(k)) * (1 - exp(-abs(ma0(k)) * r ** 2)) for k in range(6))
def rp0(r: Real) -> Real:
    return rk() * r + rl() * r ** 2 + rn() * r ** 4
def rp1(r: Real) -> Real:
    return rk() + 2 * rl() * r + 4 * rn() * r ** 3
def rp2(r: Real) -> Real:
    return 2 * rl() + 12 * rn() * r ** 2
def rQ(l: Real, h: Real) -> Real:
    return (rp1(h) ** 2 - rp2(l)) / 2 + rz() * h * rp1(h) - 2 * rz() + rz() ** 2 * h ** 2 + rD() - 1 / h
def rg(i: Nat) -> Real:
    return 0.05 * (exp(real(i) / 40000) - 1)
def rkk(i: Nat) -> Real:
    return 14 / (1 + rsig(i))
def rK(i: Nat) -> Real:
    return max(rkk(i) ** 2 + 5.2, 100) if i < 87000 else 484
assert 0 < rs() and rs() <= 0.1 and 10 <= rk() and rk() <= 30 and 0 <= rl() and rl() <= 50 and 0 <= rn() and rn() <= 300 and 3 * rn() <= rl() ** 2 and 0 <= rz() and rz() <= 100 and rD() <= 10 and 0 < m0() and 10000 <= rg(490000) and 50000 <= mfun(10000)
assert all(0 <= rsig(i) and rg(i + 1) <= 0.4 and 0 <= real(2) / 3 - rkk(i) ** 2 * rg(i + 1) ** 2 / 36 and 2 * rkk(i) * rsig(i) * rg(i + 1) + rsig(i) + rsig(i) ** 2 <= rg(i) ** 2 * rkk(i) ** 2 * (real(2) / 3 - rkk(i) ** 2 * rg(i + 1) ** 2 / 36) for i in range(87000))
assert all(rs() * (exp(-rp0(rg(i))) * max(0, rQ(rg(i), rg(i + 1) + 0.000000001) + rK(i))) + (rg(i + 1) + 0.000000001) / mfun(rg(i)) <= 0.999999 + 0.00002 * rg(i) for i in range(490000))

def eD() -> Real: ...
def eL() -> Real: ...
assert psd(2 * NM(), lambda p, q: dl(p, q) - dl(p % 2, q % 2) * Sm(p // 2, q // 2))
assert psd(NM(), lambda p, q: (real(1) if p == q else 0) - Sm(p, q))
assert psd(NM(), lambda p, q: he(p, q) + eD() * (real(1) if p == q else 0) + eL() * (dl(p, 0) * dl(q, 0)))
assert 0 <= eD() and 0 <= eL() and Sm(0, 0) <= 1 and 0 < NM()
def emP(p: Nat, q: Nat, r: Nat, s: Nat) -> Real:
    u = pa(5, p) + pa(5, q)
    v = pa(5, r) + pa(5, s)
    w = u * v / (u + v)
    d = cdist(5, p, q, r, s)
    g = gov(w, 0, d)
    return pw(5, p, q) * pw(5, r, s) * (sqrt(PI / (u + v)) ** 3 * (m0() * g + sum(abs(mc0(k)) * (g - gov(w, abs(ma0(k)), d)) for k in range(6))))
@table(npair(5), npair(5))
def emJ(a: Nat, b: Nat) -> Real:
    return emP(pfst(a), psnd(a), pfst(b), psnd(b)) if b <= a else 0
@table(npair(5), npair(5))
def emI(a: Nat, b: Nat) -> Real:
    return emJ(a, b) if b <= a else emJ(b, a)
@table(npair(5), nprim(5), NM())
def em1(a: Nat, r: Nat, l: Nat) -> Real:
    return sum(fC(l, s) * emI(a, pid(r, s)) for s in range(nprim(5)))
@table(NM(), NM(), npair(5))
def em2(k: Nat, l: Nat, a: Nat) -> Real:
    return sum(fC(k, r) * em1(a, r, l) for r in range(nprim(5)))
@table(NM(), NM(), NM(), nprim(5))
def em3(k: Nat, l: Nat, j: Nat, p: Nat) -> Real:
    return sum(fC(j, q) * em2(k, l, pid(p, q)) for q in range(nprim(5)))
@table(NM(), NM(), NM(), NM())
def em4(i: Nat, j: Nat, k: Nat, l: Nat) -> Real:
    return sum(fC(i, p) * em3(k, l, j, p) for p in range(nprim(5)))
@table(MM, MM)
def mmat(a: Nat, b: Nat) -> Real:
    return em4(a // NM(), b // NM(), a % NM(), b % NM())
@table(MM, MM)
def XC(a: Nat, b: Nat) -> Real:
    return XC0(min(tri(a, b), ix4(a % NM(), a // NM(), b % NM(), b // NM())))
def XM(j: Nat, k: Nat) -> Real:
    return sum(mmat(k, l) * XC(j, l) for l in range(MM))
def XW0(i: Nat, j: Nat) -> Real:
    return 2 * XC(i, j) - sum(XC(i, k) * XM(j, k) for k in range(MM))
def sw(a: Nat) -> Nat:
    return a % NM() * NM() + a // NM()
@table(MM, MM)
def XMr(j: Nat, k: Nat) -> Real:
    return XM(j, k) if sw(j) <= j else 0
@table(MM, MM)
def XMf(j: Nat, k: Nat) -> Real:
    return XMr(j, k) if sw(j) <= j else XMr(sw(j), sw(k))
@table(MM, MM)
def XWr(i: Nat, j: Nat) -> Real:
    return sum(XC(i, k) * XMf(j, k) for k in range(MM)) if sw(i) <= i and j <= i and sw(j) <= i else 0
def XW1(i: Nat, j: Nat) -> Real:
    return XWr(i, j) if sw(i) <= i else XWr(sw(i), sw(j))
def XWf(i: Nat, j: Nat) -> Real:
    return 2 * XC(i, j) - (XW1(i, j) if max(j, sw(j)) <= max(i, sw(i)) else XW1(j, i))
def XR(p: Nat, q: Nat, r: Nat, s: Nat) -> Real:
    return XWf(p * NM() + q, r * NM() + s) - A2(p, q, r, s) - A2(q, p, s, r)
assert psd(MM, lambda a, b: XR(a // NM(), a % NM(), b // NM(), b % NM()))
assert all(sw(a) < MM and sw(sw(a)) == a and sw(a) // NM() == a % NM() and sw(a) % NM() == a // NM() and all(XC(sw(a), sw(b)) == XC(a, b) for b in range(MM)) for a in range(MM))

def NO() -> Nat: ...
def ND() -> Nat: ...
def oC(i: Nat, p: Nat) -> Real: ...
def dx(i: Nat) -> Real: ...
def occ(i: Nat, a: Nat) -> Nat: ...
def EU() -> Real: ...
@table(nprim(6), nprim(6))
def oS(p: Nat, q: Nat) -> Real:
    return gov(pa(6, p), pa(6, q), pdist(6, p, 6, q))
@table(NO(), NO())
def oW(i: Nat, j: Nat) -> Real:
    return sum(oC(j, p) * sum(oS(p, q) * oC(i, q) for q in range(nprim(6))) for p in range(nprim(6))) - sum(oW(k, j) * oW(k, i) / oW(k, k) for k in range(i))
@table(NO(), nprim(6))
def oU(i: Nat, p: Nat) -> Real:
    return (oC(i, p) - sum(oW(k, i) / sqrt(oW(k, k)) * oU(k, p) for k in range(i))) / sqrt(oW(i, i))
assert all(0 < oW(i, i) for i in range(NO()))
@table(nprim(6), nprim(6))
def oH(p: Nat, q: Nat) -> Real:
    return gkin(pa(6, p), pa(6, q), pdist(6, p, 6, q)) - sum(NZ(c) * pw(6, p, q) * (2 * pi / (pa(6, p) + pa(6, q)) * boys(0, (pa(6, p) + pa(6, q)) * dd3(pc(6, p, q, 0) - NX(c, 0), pc(6, p, q, 1) - NX(c, 1), pc(6, p, q, 2) - NX(c, 2)))) for c in range(4))
@table(NO(), NO())
def oh(i: Nat, j: Nat) -> Real:
    return sum(oU(i, p) * oH(p, q) * oU(j, q) for p in range(nprim(6)) for q in range(nprim(6)))
def ecP(p: Nat, q: Nat, r: Nat, s: Nat) -> Real:
    u = pa(6, p) + pa(6, q)
    v = pa(6, r) + pa(6, s)
    return pw(6, p, q) * pw(6, r, s) * (2 * PI ** 2 * sqrt(PI / (u + v)) / (u * v) * boys(0, u * v / (u + v) * cdist(6, p, q, r, s)))
@table(npair(6), npair(6))
def ecJ(a: Nat, b: Nat) -> Real:
    return ecP(pfst(a), psnd(a), pfst(b), psnd(b)) if b <= a else 0
@table(npair(6), npair(6))
def ecI(a: Nat, b: Nat) -> Real:
    return ecJ(a, b) if b <= a else ecJ(b, a)
@table(npair(6), nprim(6), NO())
def ec1(a: Nat, r: Nat, l: Nat) -> Real:
    return sum(oU(l, s) * ecI(a, pid(r, s)) for s in range(nprim(6)))
@table(NO(), NO(), npair(6))
def ec2(k: Nat, l: Nat, a: Nat) -> Real:
    return sum(oU(k, r) * ec1(a, r, l) for r in range(nprim(6)))
@table(NO(), NO(), NO(), nprim(6))
def ec3(k: Nat, l: Nat, j: Nat, p: Nat) -> Real:
    return sum(oU(j, q) * ec2(k, l, pid(p, q)) for q in range(nprim(6)))
@table(NO(), NO(), NO(), NO())
def ec4(i: Nat, j: Nat, k: Nat, l: Nat) -> Real:
    return sum(oU(i, p) * ec3(k, l, j, p) for p in range(nprim(6)))
assert all(occ(i, a) < 2 * NO() and occ(i, a) % 2 == (0 if a < 3 else 1) and all(occ(i, a) != occ(i, b) for b in range(a)) for i in range(ND()) for a in range(5))
@table(ND(), 5)
def bit(i: Nat, a: Nat) -> Nat:
    return 2 ** occ(i, a)
@table(ND())
def code(i: Nat) -> Nat:
    return sum(bit(i, a) for a in range(5))
@table(ND(), 5)
def ph(i: Nat, a: Nat) -> Real:
    return prod(-1 if occ(i, b) < occ(i, a) else real(1) for b in range(5))
def ph2(i: Nat, a: Nat, c: Nat) -> Real:
    return ph(i, a) * ph(i, c) * (-1 if occ(i, a) < occ(i, c) else real(1))
def el1(i: Nat, j: Nat) -> Real:
    return sum((oh(occ(i, a) // 2, occ(j, b) // 2) if occ(i, a) % 2 == occ(j, b) % 2 else 0) * (ph(i, a) * ph(j, b)) if code(i) + bit(j, b) == code(j) + bit(i, a) else 0 for a in range(5) for b in range(5))
def el2(i: Nat, j: Nat) -> Real:
    return sum((ec4(occ(i, a) // 2, occ(j, b) // 2, occ(i, c) // 2, occ(j, d) // 2) if occ(i, a) % 2 == occ(j, b) % 2 and occ(i, c) % 2 == occ(j, d) % 2 else 0) * (ph2(i, a, c) * ph2(j, b, d)) if occ(i, c) != occ(i, a) and occ(j, d) != occ(j, b) and code(i) + bit(j, b) + bit(j, d) == code(j) + bit(i, a) + bit(i, c) else 0 for a in range(5) for b in range(5) for c in range(5) for d in range(5))
assert show(sum(dx(i) * (-EU() * (real(1) if code(i) == code(j) else 0) + el1(i, j) + el2(i, j) / 2) * dx(j) for i in range(ND()) for j in range(ND()))) < 0

assert EU() - (mu0 - eD() - eL()) - (2 * (mu0 - eD()) - eL()) <= rD()
BND = (show(EU() - (5 * mu0 - A0)) + 0.000201) / (0.9999 * 2 * pi * rs())
assert show(BND) < 19.167
```

The certificate's arrays, by value or by size: nprim = [155, 69, 65, 65, 411, 125, 93]; plog: 7 × 411; px: 7 × 411 × 3; NB = 411; pid: 411 × 411; pfst: 84666; psnd: 84666; NO = 31; ND = 1800; oC: 31 × 93; dx: 1800; occ: 1800 × 5; EU = -59.63762060730098; tn = [33, 28, 22, 22, 105, 1]; tof = [0, 33, 61, 83, 0, 105]; tcen: 106; te0: 106; td: 106; th0 = [0.5780298201889436, 0.20889683127576614, 0.10649642378764547, 0.10649642378764547]; Zp = [7.056, 2.04, 1.04, 1.04]; heta = [4.02e-06, 2.01e-06, 2.01e-06, 2.01e-06]; hb = [1.7836495336053366, 0.6435568050869628, 0.33038239082864773, 0.33038239082864773]; fty: 232; fof = [44, 74, 88, 102, 116]; fC: 232 × 411; fA: 232 × 116; fK: 232 × 232; he: 44 × 44; NF = 232; NJ = 116; NM = 44; slack = 0.24222887965040488; rsig: 87000; rs = 0.005058607765298327; rk = 18.64113354182425; rl = 29.586197421111557; rn = 199.12241502368403; rz = 50.55862406457866; rD = -1.051218528734329; m0 = 0.10839861772328431; mc0: 6; ma0 = [1e-06, 0.08142571841457673, 0.3794100533759648, 1.1599397174397377, 3.5016437272845913, 12.449858639213314]; eD = 4.045267026188756; eL = 18.230000000000192; XQ0: 1875016; XS0: 1875016; XT0: 1875016; XC0: 1875016; XN: 44 × 44; XH: 44 × 44; Xt = 0.01301374161752947; XV: 44 × 44.

The calls to `show` printed:

```text
[-1.999999718489904917739072e-5 +/- 2.72e-25]
[0.6089108323197291694632344 +/- 3.35e-26]
[19.16591655118340002227787 +/- 3.02e-24]
```

## Proof

Comments that start with `-->` or `/->` are Lean's own output: what is new in the first goal and its hypotheses before the next tactic, apart from very long entries. In them, … is a subterm that hasn't changed since that goal or hypothesis was last shown.

```lean
-- Left out here: 1463 repetitive declarations (Config, unit, unitOf, …, nsq).
section
noncomputable section
namespace My
open QM Real Finset
def hat (c : Space) (k : Fin 3) (x : Space) : ℝ := (x k - c k) / ‖x-c‖
@[fun_prop] lemma slow_hat (c k) : Slow (hat c k) := by
  refine Slow.of_bounded (by unfold hat; fun_prop) 1 fun x => ?_
  --> x : Space  ⊢ |hat c k x| ≤ 1
  rw [hat, abs_div, abs_norm]
  --> ⊢ |x.ofLp k - c.ofLp k| / ‖x - c‖ ≤ 1
  exact div_le_one_of_le₀ (by simpa using PiLp.norm_apply_le (x-c) k) (norm_nonneg _)
lemma hat_sq {c x : Space} (h : x ≠ c) : ∑ k, hat c k x^2 = 1 := by
  have : ‖x-c‖ ≠ 0 := by simpa [sub_eq_zero]
  have e := nsq (x-c)
  --> e : ‖x - c‖ ^ 2 = ∑ k, (x - c).ofLp k ^ 2
  simp only [PiLp.sub_apply] at e
  --> e : ‖x - c‖ ^ 2 = ∑ k, (x.ofLp k - c.ofLp k) ^ 2
  simp only [hat, div_pow, ← sum_div, ← e]; /-> ⊢ ‖x - c‖ ^ 2 / ‖x - c‖ ^ 2 = 1 -/ field_simp
lemma hat_dot {a b x : Space} : ∑ k, hat a k x*hat b k x = (‖x-a‖^2+‖x-b‖^2-‖a-b‖^2)/2/‖x-a‖/‖x-b‖ := by
  simp only [nsq, hat, Fin.sum_univ_three, PiLp.sub_apply]; ring
lemma dnorm {c x : Space} (h : x ≠ c) : DifferentiableAt ℝ (fun y : Space => ‖y-c‖) x :=
  DifferentiableAt.norm ℝ (by fun_prop) (sub_ne_zero.2 h)
lemma hat_parts (c : Space) {f : Space → ℝ} (hf : Trial f) :
    ∫ x, (∑ k, hat c k x * pd (unit k) f x + 2/‖x-c‖*f x) = 0 := by
  have := by_parts_singular (g := hat c) (h := fun x => 2/‖x-c‖) unit {()} (fun _ x => x-c)
    (fun _ _ => ⟨by fun_prop, by simpa only [sub_ne_zero] using volume.ae_ne c⟩) (slow_hat c) (by fun_prop) hf (fun x hx => by
      --> x : Space;  hx : ∀ j ∈ {()}, x - c ≠ 0
      --> ⊢ (∀ (a : Fin 3), ContDiffAt ℝ 1 (hat c a) x) ∧ ∑ a, pd (unit a) (hat c a) x = 2 / ‖x - c‖
      have h0 := hx () (by simp)
      --> h0 : x - c ≠ 0
      have h := sub_ne_zero.1 h0
      --> h : x ≠ c
      have n := norm_ne_zero_iff.2 h0
      --> n : ‖x - c‖ ≠ 0
      refine ⟨fun k => ContDiffAt.div (by fun_prop) (ContDiffAt.norm ℝ (by fun_prop) h0) n, ?_⟩
      --> ⊢ ∑ a, pd (unit a) (hat c a) x = 2 / ‖x - c‖
      have : ∀ k, pd (unit k) (hat c k) x = (1-hat c k x^2)/‖x-c‖ := fun k => by
        --> k : Fin 3  ⊢ pd (unit k) (hat c k) x = (1 - hat c k x ^ 2) / ‖x - c‖
        unfold hat
        --> ⊢ pd (unit k) (fun x => (x.ofLp k - c.ofLp k) / ‖x - c‖) x = (1 - ((x.ofLp k - c.ofLp k) / ‖x - c‖) ^ 2) / ‖x - c‖
        simp only [div_eq_mul_inv]
        --> ⊢ pd (unit k) (fun x => (x.ofLp k - c.ofLp k) * ‖x - c‖⁻¹) x = (1 - ((x.ofLp k - c.ofLp k) * ‖x - c‖⁻¹) ^ 2) * ‖x - c‖⁻¹
        rw [pd_mul (by fun_prop) ((dnorm h).fun_inv n), pd_comp (f := fun y => ‖y-c‖) (hasDerivAt_inv n) (dnorm h), pd_norm k h]
        --> ⊢ pd (unit k) (fun x => x.ofLp k - c.ofLp k) x * ‖x - c‖⁻¹ + (x.ofLp k - c.ofLp k) * (-(‖x - c‖ ^ 2)⁻¹ * ((x.ofLp k - c.ofLp k) / ‖x - c‖)) = …
        simp (disch := fun_prop) only [pd_sub, pd_coord, pd_const, if_true]; /-> ⊢ (1 - 0) * ‖x - c‖⁻¹ + … = … -/ ring
      simp only [this, ← sum_div, sum_sub_distrib, hat_sq h]; /-> ⊢ (∑ x, 1 - 1) / ‖x - c‖ = 2 / ‖x - c‖ -/ norm_num)
  --> this : ∑ a, ∫ (x : Space), hat c a x * pd (unit a) f x = -∫ (x : Space), 2 / ‖x - c‖ * f x
  simp (disch := fun_prop) only [integral_add, integral_finsetSum]
  --> ⊢ (∑ i, ∫ (a : Space), hat c i a * pd (unit i) f a) + ∫ (a : Space), 2 / ‖a - c‖ * f a = 0
  linarith

def zeta (k σ R p q : ℝ) := k - σ*(p+q+R)⁻¹ - k^2/3*(p-q)
lemma two_alg {k σ R p q c : ℝ} (hp : 0<p) (hq : 0<q) (hR : 0≤R) (hk : k*(1+σ)=14)
    (h : 2*k*σ*R+σ+σ^2 ≤ R^2*k^2*(2/3-k^2*R^2/36)) (hc : c = (p^2+q^2-R^2)/2/p/q) :
    28/p+28/q-4*k^2 ≤ 2/p*zeta k σ R p q+2/q*zeta k σ R q p + 2*(σ/(p+q+R)^2*(1+c)-k^2/3*(1-c))
      - zeta k σ R p q^2-zeta k σ R q p^2-2*c*zeta k σ R p q*zeta k σ R q p := by
  rw [show (28:ℝ) = 2*(k*(1+σ)) by linarith, ← sub_nonneg]
  --> ⊢ 0 ≤ … - (2 * (k * (1 + σ)) / p + 2 * (k * (1 + σ)) / q - 4 * k ^ 2)
  have h := sub_nonneg.2 h
  --> h : 0 ≤ R ^ 2 * k ^ 2 * (2 / 3 - k ^ 2 * R ^ 2 / 36) - (2 * k * σ * R + σ + σ ^ 2)
  have : 0 ≤ ((R^2*k^2*(2/3-k^2*R^2/36)-(2*k*σ*R+σ+σ^2)) + 2*σ^2*R/(p+q+R) + (k^2/3*((p-q)^2-R^2/2))^2)/p/q := by positivity
  refine this.trans_eq ?_
  --> ⊢ (R ^ 2 * k ^ 2 * (2 / 3 - k ^ 2 * R ^ 2 / 36) - (2 * k * σ * R + σ + σ ^ 2) + 2 * σ ^ 2 * R / (p + q + R) + (k ^ 2 / 3 * ((p - q) ^ 2 - R ^ 2 / 2)) ^ 2) / p / q = …
  subst hc; unfold zeta; rw [add_comm q p]; field_simp; ring
lemma zeta_pd (k σ R : ℝ) (hR : 0≤R) {a b x : Space} (ha : x ≠ a) (hb : x ≠ b) {u : Space → ℝ} (hu : DifferentiableAt ℝ u x) (l) :
    pd (unit l) (fun x => zeta k σ R ‖x-a‖ ‖x-b‖*u x^2) x =
    (σ/(‖x-a‖+‖x-b‖+R)^2*(hat a l x+hat b l x)-k^2/3*(hat a l x-hat b l x))*u x^2+2*zeta k σ R ‖x-a‖ ‖x-b‖*u x*pd (unit l) u x := by
  have A := (dnorm ha).hasFDerivAt
  --> A : HasFDerivAt (fun y => ‖y - a‖) (fderiv ℝ (fun y => ‖y - a‖) x) x
  have B := (dnorm hb).hasFDerivAt
  --> B : HasFDerivAt (fun y => ‖y - b‖) (fderiv ℝ (fun y => ‖y - b‖) x) x
  have p := norm_sub_pos_iff.2 ha
  --> p : 0 < ‖x - a‖
  have I := (hasDerivAt_inv (by positivity : ‖x-a‖+‖x-b‖+R ≠ 0)).comp_hasFDerivAt x ((A.fun_add B).add_const R)
  --> I : HasFDerivAt ((fun y => y⁻¹) ∘ fun x => ‖x - a‖ + ‖x - b‖ + R) (-((‖x - a‖ + ‖x - b‖ + R) ^ 2)⁻¹ • (fderiv ℝ (fun y => ‖y - a‖) x + fderiv ℝ (fun y => ‖y - b‖) x)) x
  refine (pd_of_hasFDerivAt ((((I.const_mul σ).const_sub k).fun_sub ((A.fun_sub B).const_mul (k^2/3))).fun_mul (hu.hasFDerivAt.pow 2))).trans ?_
  --> ⊢ ((k - σ * ((fun y => y⁻¹) ∘ fun x => ‖x - a‖ + ‖x - b‖ + R) x - k ^ 2 / 3 * (‖x - a‖ - ‖x - b‖)) • (2 • u x ^ (2 - 1)) • fderiv ℝ u x + u x ^ 2 • (-(σ • -((‖x - a‖ + ‖x - b‖ + R) ^ 2)⁻¹ • (fderiv ℝ (fun y => ‖y - a‖) x + fderiv ℝ (fun y => ‖y - b‖) x)) - (k ^ 2 / 3) • (fderiv ℝ (fun y => ‖y - a‖) x - fderiv ℝ (fun y => ‖y - b‖) x))) (unit l) = …
  simp only [hat, ← pd_norm l ha, ← pd_norm l hb]
  --> ⊢ … = (σ / (‖x - a‖ + ‖x - b‖ + R) ^ 2 * (pd (unit l) (fun y => ‖y - a‖) x + pd (unit l) (fun y => ‖y - b‖) x) - k ^ 2 / 3 * (pd (unit l) (fun y => ‖y - a‖) x - pd (unit l) (fun y => ‖y - b‖) x)) * u x ^ 2 + …
  simp [pd, zeta]; ring
def Cond (k R : ℝ) := ∃ σ, 0 ≤ σ ∧ k*(1+σ)=14 ∧ 2*k*σ*R+σ+σ^2 ≤ R^2*k^2*(2/3-k^2*R^2/36)
lemma two_centre {k : ℝ} (a b : Space) (h : Cond k ‖a-b‖) {u : Space → ℝ} (hu : Trial u) :
    0 ≤ ∫ x, (gradSq u x/4+(k^2-7/‖x-a‖-7/‖x-b‖)*u x^2) := by
  obtain ⟨σ, s0, hk, h⟩ := h
  --> σ : ℝ;  s0 : 0 ≤ σ;  hk : k * (1 + σ) = 14
  --> h : 2 * k * σ * ‖a - b‖ + σ + σ ^ 2 ≤ ‖a - b‖ ^ 2 * k ^ 2 * (2 / 3 - k ^ 2 * ‖a - b‖ ^ 2 / 36)
  have hR := norm_nonneg (a-b)
  --> hR : 0 ≤ ‖a - b‖
  have hd := @hat_dot a b
  --> hd : ∀ {x : Space}, ∑ k, hat a k x * hat b k x = (‖x - a‖ ^ 2 + ‖x - b‖ ^ 2 - ‖a - b‖ ^ 2) / 2 / ‖x - a‖ / ‖x - b‖
  generalize ‖a-b‖ = R at *
  --> R : ℝ;  h : 2 * k * σ * R + σ + σ ^ 2 ≤ R ^ 2 * k ^ 2 * (2 / 3 - k ^ 2 * R ^ 2 / 36);  hR : 0 ≤ R
  --> hd : ∀ {x : Space}, ∑ k, hat a k x * hat b k x = (‖x - a‖ ^ 2 + ‖x - b‖ ^ 2 - R ^ 2) / 2 / ‖x - a‖ / ‖x - b‖
  have T : ∀ a b : Space, Trial fun x => zeta k σ R ‖x-a‖ ‖x-b‖*u x^2 := fun a b => by
    --> hd : ∀ {x : Space}, ∑ k, hat a✝ k x * hat b✝ k x = (‖x - a✝‖ ^ 2 + ‖x - b✝‖ ^ 2 - R ^ 2) / 2 / ‖x - a✝‖ / ‖x - b✝‖
    --> ⊢ Trial fun x => zeta k σ R ‖x - a‖ ‖x - b‖ * u x ^ 2
    unfold zeta
    --> ⊢ Trial fun x => (k - σ * (‖x - a‖ + ‖x - b‖ + R)⁻¹ - k ^ 2 / 3 * (‖x - a‖ - ‖x - b‖)) * u x ^ 2
    rcases hR.eq_or_lt with rfl | p
    --> h : 2 * k * σ * 0 + σ + σ ^ 2 ≤ 0 ^ 2 * k ^ 2 * (2 / 3 - k ^ 2 * 0 ^ 2 / 36);  hR : 0 ≤ 0
    --> hd : ∀ {x : Space}, ∑ k, hat a✝ k x * hat b✝ k x = (‖x - a✝‖ ^ 2 + ‖x - b✝‖ ^ 2 - 0 ^ 2) / 2 / ‖x - a✝‖ / ‖x - b✝‖
    --> ⊢ Trial fun x => (k - σ * (‖x - a‖ + ‖x - b‖ + 0)⁻¹ - k ^ 2 / 3 * (‖x - a‖ - ‖x - b‖)) * u x ^ 2
    · have : σ = 0 := by nlinarith
      simp only [this, zero_mul]; /-> ⊢ Trial fun x => (k - 0 - k ^ 2 / 3 * (‖x - a‖ - ‖x - b‖)) * u x ^ 2 -/ fun_prop
    --> p : 0 < R
    · have : Tempered fun x : Space => (‖x-a‖+‖x-b‖+R)⁻¹ := Tempered.inv (by fun_prop) p fun x => by linarith [norm_nonneg (x-a), norm_nonneg (x-b)]
      fun_prop
  have I : ∀ (c : Space) f, Trial f → Integrable fun x => ∑ k, hat c k x * pd (unit k) f x + 2/‖x-c‖*f x := by intros; /-> a✝ : Trial f✝  ⊢ Integrable (fun x => ∑ k, hat c✝ k x * pd (unit k) f✝ x + 2 / ‖x - c✝‖ * f✝ x) volume -/ fun_prop
  have := integral_mono_ae (g := fun x => gradSq u x/4+(k^2-7/‖x-a‖-7/‖x-b‖)*u x^2) (((I a _ (T a b)).fun_add (I b _ (T b a))).const_mul (-1/4)) (by unfold gradSq; fun_prop) (by
    --> ⊢ (fun x => -1 / 4 * (∑ k_1, hat a k_1 x * pd (unit k_1) (fun x => zeta k σ R ‖x - a‖ ‖x - b‖ * u x ^ 2) x + 2 / ‖x - a‖ * (zeta k σ R ‖x - a‖ ‖x - b‖ * u x ^ 2) + (∑ k_1, hat b k_1 x * pd (unit k_1) (fun x => zeta k σ R ‖x - b‖ ‖x - a‖ * u x ^ 2) x + 2 / ‖x - b‖ * (zeta k σ R ‖x - b‖ ‖x - a‖ * u x ^ 2)))) ≤ᵐ[volume] fun x => …
    filter_upwards [volume.ae_ne a, volume.ae_ne b, hu.ae_differentiableAt] with x ha hb d
    --> x : Space;  ha : x ≠ a;  hb : x ≠ b;  d : DifferentiableAt ℝ u x
    --> ⊢ -1 / 4 * (∑ k_1, hat a k_1 x * pd (unit k_1) (fun x => zeta k σ R ‖x - a‖ ‖x - b‖ * u x ^ 2) x + 2 / ‖x - a‖ * (zeta k σ R ‖x - a‖ ‖x - b‖ * u x ^ 2) + (∑ k_1, hat b k_1 x * pd (unit k_1) (fun x => zeta k σ R ‖x - b‖ ‖x - a‖ * u x ^ 2) x + 2 / ‖x - b‖ * (zeta k σ R ‖x - b‖ ‖x - a‖ * u x ^ 2))) ≤ gradSq u x / 4 + (k ^ 2 - 7 / ‖x - a‖ - 7 / ‖x - b‖) * u x ^ 2
    have A := two_alg (norm_sub_pos_iff.2 ha) (norm_sub_pos_iff.2 hb) hR hk h hd
    --> A : 28 / ‖x - a‖ + 28 / ‖x - b‖ - 4 * k ^ 2 ≤ 2 / ‖x - a‖ * zeta k σ R ‖x - a‖ ‖x - b‖ + 2 / ‖x - b‖ * zeta k σ R ‖x - b‖ ‖x - a‖ + 2 * (σ / (‖x - a‖ + ‖x - b‖ + R) ^ 2 * (1 + ∑ k, hat a k x * hat b k x) - k ^ 2 / 3 * (1 - ∑ k, hat a k x * hat b k x)) - zeta k σ R ‖x - a‖ ‖x - b‖ ^ 2 - zeta k σ R ‖x - b‖ ‖x - a‖ ^ 2 - (2 * ∑ k, hat a k x * hat b k x) * zeta k σ R ‖x - a‖ ‖x - b‖ * zeta k σ R ‖x - b‖ ‖x - a‖
    simp only [zeta_pd k σ R hR ha hb d, zeta_pd k σ R hR hb ha d, add_comm ‖x-b‖ ‖x-a‖]
    generalize zeta k σ R ‖x-a‖ ‖x-b‖ = p at *
    --> p : ℝ
    --> A : … ≤ 2 / ‖x - a‖ * p + … + … - p ^ 2 - zeta k σ R ‖x - b‖ ‖x - a‖ ^ 2 - (2 * ∑ k, hat a k x * hat b k x) * p * zeta k σ R ‖x - b‖ ‖x - a‖
    --> ⊢ (long)
    generalize zeta k σ R ‖x-b‖ ‖x-a‖ = q at *
    --> q : ℝ;  A : … ≤ 2 / ‖x - a‖ * p + 2 / ‖x - b‖ * q + … - p ^ 2 - q ^ 2 - … * q  ⊢ (long)
    have B : 0 ≤ ∑ l, (pd (unit l) u x+(p*hat a l x+q*hat b l x)*u x)^2 := by positivity
    have C := hat_sq ha
    --> C : ∑ k, hat a k x ^ 2 = 1  ⊢ (long)
    have D := hat_sq hb
    --> D : ∑ k, hat b k x ^ 2 = 1  ⊢ (long)
    generalize σ/(‖x-a‖+‖x-b‖+R)^2 = w at *
    --> w : ℝ
    --> A : … ≤ 2 / ‖x - a‖ * p + 2 / ‖x - b‖ * q + 2 * (w * (1 + ∑ k, hat a k x * hat b k x) - …) - p ^ 2 - q ^ 2 - …
    --> ⊢ -1 / 4 * (∑ x_1, hat a x_1 x * ((w * (hat a x_1 x + hat b x_1 x) - k ^ 2 / 3 * (hat a x_1 x - hat b x_1 x)) * u x ^ 2 + 2 * p * u x * pd (unit x_1) u x) + 2 / ‖x - a‖ * (p * u x ^ 2) + (∑ x_1, hat b x_1 x * ((w * (hat b x_1 x + hat a x_1 x) - k ^ 2 / 3 * (hat b x_1 x - hat a x_1 x)) * u x ^ 2 + 2 * q * u x * pd (unit x_1) u x) + 2 / ‖x - b‖ * (q * u x ^ 2))) ≤ …
    have A := mul_le_mul_of_nonneg_right A (sq_nonneg (u x))
    --> A : (28 / ‖x - a‖ + 28 / ‖x - b‖ - 4 * k ^ 2) * u x ^ 2 ≤ (… - …) * u x ^ 2
    simp only [gradSq, Fin.sum_univ_three] at A B C D ⊢
    --> A : … ≤ (2 / ‖x - a‖ * p + 2 / ‖x - b‖ * q + 2 * (w * (1 + (hat a 0 x * hat b 0 x + hat a 1 x * hat b 1 x + hat a 2 x * hat b 2 x)) - k ^ 2 / 3 * (1 - (hat a 0 x * hat b 0 x + hat a 1 x * hat b 1 x + hat a 2 x * hat b 2 x))) - p ^ 2 - q ^ 2 - 2 * (hat a 0 x * hat b 0 x + hat a 1 x * hat b 1 x + hat a 2 x * hat b 2 x) * p * q) * u x ^ 2
    --> B : 0 ≤ (pd (unit 0) u x + (p * hat a 0 x + q * hat b 0 x) * u x) ^ 2 + (pd (unit 1) u x + (p * hat a 1 x + q * hat b 1 x) * u x) ^ 2 + (pd (unit 2) u x + (p * hat a 2 x + q * hat b 2 x) * u x) ^ 2
    --> C : hat a 0 x ^ 2 + hat a 1 x ^ 2 + hat a 2 x ^ 2 = 1
    --> D : hat b 0 x ^ 2 + hat b 1 x ^ 2 + hat b 2 x ^ 2 = 1  ⊢ (long)
    linear_combination A/4+B/4+(p^2-w+k^2/3)*u x^2/4*C+(q^2-w+k^2/3)*u x^2/4*D)
  --> this : ∫ (x : Space), -1 / 4 * (∑ k_1, hat a k_1 x * pd (unit k_1) (fun x => zeta k σ R ‖x - a‖ ‖x - b‖ * u x ^ 2) x + 2 / ‖x - a‖ * (zeta k σ R ‖x - a‖ ‖x - b‖ * u x ^ 2) + (∑ k_1, hat b k_1 x * pd (unit k_1) (fun x => zeta k σ R ‖x - b‖ ‖x - a‖ * u x ^ 2) x + 2 / ‖x - b‖ * (zeta k σ R ‖x - b‖ ‖x - a‖ * u x ^ 2))) ∂volume ≤ ∫ (x : Space), gradSq u x / 4 + (k ^ 2 - 7 / ‖x - a‖ - 7 / ‖x - b‖) * u x ^ 2 ∂volume
  rwa [integral_const_mul, integral_add (I a _ (T a b)) (I b _ (T b a)), hat_parts a (T a b), hat_parts b (T b a), add_zero, mul_zero] at this

def X0 : Space := !₂[0.035, 0.012, 1.32]
def X1 : Space := !₂[-0.393, 0.284, -1.731]
def X2 : Space := !₂[0.423, 0.975, -3.275]
def X3 : Space := !₂[0.119, -1.624, -2.505]
def vn (x : Space) : ℝ := -(7/‖x-X0‖+2/‖x-X1‖+1/‖x-X2‖+1/‖x-X3‖)
@[fun_prop] lemma w_vn : Weight vn := by unfold vn; fun_prop
def CM (v : Space → ℝ) := ∀ u, Trial u → 0 ≤ ∫ x, (gradSq u x/4+v x*u x^2)
lemma cm_list {ι} [Fintype ι] (c : ι → Space) (z : ι → ℝ) (Z : ℝ) (hz : ∀ i, 0 ≤ z i) (hZ : ∑ i, z i = Z) (p : 0<Z) :
    CM fun x => Z^2-∑ i, z i/‖x-c i‖ := fun u hu => by
  --> ⊢ 0 ≤ ∫ (x : Space), gradSq u x / 4 + (fun x => Z ^ 2 - ∑ i, z i / ‖x - c i‖) x * u x ^ 2
  have : ∀ c : Space, 4*Z*∫ x, 1/‖x-c‖*u x^2 ≤ (∫ x, gradSq u x)+4*Z^2*∫ x, u x^2 := fun c => by
    --> c : Space
    --> ⊢ 4 * Z * ∫ (x : Space), 1 / ‖x - c‖ * u x ^ 2 ≤ (∫ (x : Space), gradSq u x) + 4 * Z ^ 2 * ∫ (x : Space), u x ^ 2
    obtain ⟨F, hF⟩ := hu.exists_approximates
    --> F : ℕ → Space → ℝ;  hF : Approximates F u
    exact le_of_tendsto_of_tendsto' ((hF.value.sq.integral_mul (by fun_prop)).const_mul _)
      (hF.gradSq.integral.add (hF.value.sq.integral.const_mul _)) fun n => by linarith [coulomb_le (hF.test n) c (2*Z)]
  have h := sum_le_sum (s := univ) fun i _ => mul_le_mul_of_nonneg_left (this (c i)) (hz i)
  --> h : ∑ i, z i * (4 * Z * ∫ (x : Space), 1 / ‖x - c i‖ * u x ^ 2) ≤ ∑ i, z i * ((∫ (x : Space), gradSq u x) + 4 * Z ^ 2 * ∫ (x : Space), u x ^ 2)
  simp only [← sum_mul, hZ, mul_left_comm (z _) (4*Z), ← mul_sum] at h
  --> h : 4 * Z * ∑ i, z i * … ≤ Z * …
  simp only [sub_mul, sum_mul, div_eq_mul_one_div (z _), mul_assoc]
  --> ⊢ 0 ≤ ∫ (x : Space), gradSq u x / 4 + (Z ^ 2 * u x ^ 2 - ∑ x_1, z x_1 * (1 / ‖x - c x_1‖ * u x ^ 2))
  simp (disch := fun_prop) only [integral_add, integral_sub, integral_finsetSum, integral_div, integral_const_mul]
  --> ⊢ 0 ≤ (∫ (a : Space), gradSq u a) / 4 + ((Z ^ 2 * ∫ (a : Space), u a ^ 2) - ∑ x, z x * ∫ (a : Space), 1 / ‖a - c x‖ * u a ^ 2)
  nlinarith
lemma addsub (x d c : Space) : x+d-c = x-(c-d) := by abel
lemma cm_crude (d : Space) : CM fun x => 484+vn (x+d)+vn (x-d) := by
  convert cm_list ![X0-d,X1-d,X2-d,X3-d,d+X0,d+X1,d+X2,d+X3] ![7,2,1,1,7,2,1,1] 22 (by simp [Fin.forall_fin_succ]) (by norm_num [Fin.sum_univ_succ]) (by norm_num) using 2
  --> ⊢ 484 + vn (x✝ + d) + vn (x✝ - d) = 22 ^ 2 - ∑ i, ![7, 2, 1, 1, 7, 2, 1, 1] i / ‖x✝ - ![X0 - d, X1 - d, X2 - d, X3 - d, d + X0, d + X1, d + X2, d + X3] i‖
  simp [vn, Fin.sum_univ_succ, addsub, sub_sub]; /-> ⊢ 484 + (-‖x✝ - (X3 - d)‖⁻¹ + (-‖x✝ - (X2 - d)‖⁻¹ + (-(2 / ‖x✝ - (X1 - d)‖) + -(7 / ‖x✝ - (X0 - d)‖)))) + (-‖x✝ - (d + X3)‖⁻¹ + (-‖x✝ - (d + X2)‖⁻¹ + (-(2 / ‖x✝ - (d + X1)‖) + -(7 / ‖x✝ - (d + X0)‖)))) = 22 ^ 2 - (7 / ‖x✝ - (X0 - d)‖ + (2 / ‖x✝ - (X1 - d)‖ + (‖x✝ - (X2 - d)‖⁻¹ + (‖x✝ - (X3 - d)‖⁻¹ + (7 / ‖x✝ - (d + X0)‖ + (2 / ‖x✝ - (d + X1)‖ + (‖x✝ - (d + X2)‖⁻¹ + ‖x✝ - (d + X3)‖⁻¹))))))) -/ ring
lemma cm_ims {v p q θ : Space → ℝ} (hv : Weight v) (hp : Weight p) (hq : Weight q) (P : CM p) (Q : CM q) (L : LipschitzWith 2 θ)
    (h : ∀ x, cos (θ x)^2*p x+sin (θ x)^2*q x+1 ≤ v x) : CM v := fun u hu => by
  --> ⊢ 0 ≤ ∫ (x : Space), gradSq u x / 4 + v x * u x ^ 2
  have T := Tempered.of_lipschitz L
  --> T : Tempered θ
  have a : Trial fun x => cos (θ x)*u x := by fun_prop
  have b : Trial fun x => sin (θ x)*u x := by fun_prop
  have I : ∀ p u : Space → ℝ, Weight p → Trial u → Integrable fun x => gradSq u x/4+p x*u x^2 := by intros; /-> a✝¹ : Weight p✝;  a✝ : Trial u✝  ⊢ Integrable (fun x => gradSq u✝ x / 4 + p✝ x * u✝ x ^ 2) volume -/ fun_prop
  refine (add_nonneg (P _ a) (Q _ b)).trans ?_
  --> ⊢ (∫ (x : Space), gradSq (fun x => cos (θ x) * u x) x / 4 + p x * (cos (θ x) * u x) ^ 2) + ∫ (x : Space), gradSq (fun x => sin (θ x) * u x) x / 4 + q x * (sin (θ x) * u x) ^ 2 ≤ …
  rw [← integral_add (I _ _ hp a) (I _ _ hq b)]
  --> ⊢ ∫ (a : Space), gradSq (fun x => cos (θ x) * u x) a / 4 + p a * (cos (θ a) * u a) ^ 2 + (gradSq (fun x => sin (θ x) * u x) a / 4 + q a * (sin (θ a) * u a) ^ 2) ∂volume ≤ …
  refine integral_mono_ae ((I _ _ hp a).add (I _ _ hq b)) (I _ _ hv hu) ?_
  --> ⊢ (fun a => …) ≤ᵐ[volume] fun x => gradSq u x / 4 + v x * u x ^ 2
  filter_upwards [hu.ae_differentiableAt, T.ae_differentiableAt] with x d e
  --> x : Space;  d : DifferentiableAt ℝ u x;  e : DifferentiableAt ℝ θ x
  --> ⊢ gradSq (fun x => cos (θ x) * u x) x / 4 + p x * (cos (θ x) * u x) ^ 2 + (gradSq (fun x => sin (θ x) * u x) x / 4 + q x * (sin (θ x) * u x) ^ 2) ≤ gradSq u x / 4 + v x * u x ^ 2
  have g : gradSq θ x ≤ 2^2 := by
    have := (EuclideanSpace.basisFun (Fin 3) ℝ).norm_dual (fderiv ℝ θ x)
    --> this : ‖fderiv ℝ θ x‖ ^ 2 = ∑ i, (fderiv ℝ θ x) ((EuclideanSpace.basisFun (Fin 3) ℝ) i) ^ 2
    simp only [EuclideanSpace.basisFun_apply] at this
    --> this : ‖fderiv ℝ θ x‖ ^ 2 = ∑ x_1, (fderiv ℝ θ x) (EuclideanSpace.single x_1 1) ^ 2
    exact this.symm.trans_le (pow_le_pow_left₀ (norm_nonneg _) (norm_fderiv_le_of_lipschitz ℝ L) 2)
  have A := mul_le_mul_of_nonneg_right (h x) (sq_nonneg (u x))
  --> A : (cos (θ x) ^ 2 * p x + sin (θ x) ^ 2 * q x + 1) * u x ^ 2 ≤ v x * u x ^ 2
  have B := mul_le_mul_of_nonneg_right g (sq_nonneg (u x))
  --> B : gradSq θ x * u x ^ 2 ≤ 2 ^ 2 * u x ^ 2
  have C := congrArg (· * (gradSq θ x*u x^2+gradSq u x)) (sin_sq_add_cos_sq (θ x))
  --> C : (sin (θ x) ^ 2 + cos (θ x) ^ 2) * (gradSq θ x * u x ^ 2 + gradSq u x) = 1 * (gradSq θ x * u x ^ 2 + gradSq u x)
  simp only [gradSq, pd_mul e.cos d, pd_mul e.sin d, pd_comp (hasDerivAt_cos _) e, pd_comp (hasDerivAt_sin _) e, Fin.sum_univ_three] at B C ⊢
  --> B : (pd (unit 0) θ x ^ 2 + pd (unit 1) θ x ^ 2 + pd (unit 2) θ x ^ 2) * u x ^ 2 ≤ 2 ^ 2 * u x ^ 2
  --> C : (sin (θ x) ^ 2 + cos (θ x) ^ 2) * ((pd (unit 0) θ x ^ 2 + pd (unit 1) θ x ^ 2 + pd (unit 2) θ x ^ 2) * u x ^ 2 + (pd (unit 0) u x ^ 2 + pd (unit 1) u x ^ 2 + pd (unit 2) u x ^ 2)) = 1 * ((pd (unit 0) θ x ^ 2 + pd (unit 1) θ x ^ 2 + pd (unit 2) θ x ^ 2) * u x ^ 2 + (pd (unit 0) u x ^ 2 + pd (unit 1) u x ^ 2 + pd (unit 2) u x ^ 2))
  --> ⊢ (long)
  linarith
lemma cm_fine {k K : ℝ} (d : Space) (hd : ‖d‖ ≤ 0.2) (h : Cond k (2*‖d‖)) (h1 : k^2+5.2 ≤ K) (h2 : 100 ≤ K) :
    CM fun x => K+vn (x+d)+vn (x-d) := by
  have e : ‖X0-d-(d+X0)‖ = 2*‖d‖ := by rw [show X0-d-(d+X0) = (-2:ℝ) • d by module, norm_smul]; /-> ⊢ ‖-2‖ * ‖d‖ = 2 * ‖d‖ -/ simp
  refine cm_ims (θ := fun x => min (max (2*‖x-X0‖-1.2) 0) (π/2)) (by simp only [vn, addsub, sub_sub]; fun_prop) (by fun_prop) (by fun_prop)
    (fun u hu => two_centre _ _ (e ▸ h) hu) (cm_list ![X1-d,X2-d,X3-d,d+X1,d+X2,d+X3] ![2,1,1,2,1,1] 8 (by simp [Fin.forall_fin_succ]) (by norm_num [Fin.sum_univ_succ]) (by norm_num))
    (((LipschitzWith.of_le_add_mul 2 fun x y => by
      --> x y : Space  ⊢ 2 * ‖x - X0‖ - 1.2 ≤ 2 * ‖y - X0‖ - 1.2 + ↑2 * dist x y
      have := dist_triangle x y X0
      --> this : dist x X0 ≤ dist x y + dist y X0
      simp only [dist_eq_norm] at *; push_cast; linarith).max_const _).min_const _) fun x => ?_
  --> x : Space
  --> ⊢ cos (min (max (2 * ‖x - X0‖ - 1.2) 0) (π / 2)) ^ 2 * (k ^ 2 - 7 / ‖x - (X0 - d)‖ - 7 / ‖x - (d + X0)‖) + sin (min (max (2 * ‖x - X0‖ - 1.2) 0) (π / 2)) ^ 2 * (8 ^ 2 - ∑ i, ![2, 1, 1, 2, 1, 1] i / ‖x - ![X1 - d, X2 - d, X3 - d, d + X1, d + X2, d + X3] i‖) + 1 ≤ K + vn (x + d) + vn (x - d)
  have t : ∀ c : Space, ‖x-c‖-0.2 ≤ ‖x-(c-d)‖ ∧ ‖x-c‖-0.2 ≤ ‖x-(d+c)‖ := fun c => by
    --> c : Space  ⊢ ‖x - c‖ - 0.2 ≤ ‖x - (c - d)‖ ∧ ‖x - c‖ - 0.2 ≤ ‖x - (d + c)‖
    have a := norm_sub_le (x-(c-d)) d
    --> a : ‖x - (c - d) - d‖ ≤ ‖x - (c - d)‖ + ‖d‖
    have b := norm_add_le (x-(d+c)) d
    --> b : ‖x - (d + c) + d‖ ≤ ‖x - (d + c)‖ + ‖d‖
    rw [show x-(c-d)-d = x-c by abel] at a
    --> a : ‖x - c‖ ≤ ‖x - (c - d)‖ + ‖d‖
    rw [show x-(d+c)+d = x-c by abel] at b
    --> b : ‖x - c‖ ≤ ‖x - (d + c)‖ + ‖d‖
    constructor <;> linarith
  have t2 : ∀ (c : Space) (z r : ℝ), 0 ≤ z → 0<r → r+0.2 ≤ ‖x-c‖ → z/‖x-(c-d)‖+z/‖x-(d+c)‖ ≤ z/r+z/r := fun c z r _ _ _ => by
    --> c : Space;  z r : ℝ;  x✝² : 0 ≤ z;  x✝¹ : 0 < r;  x✝ : r + 0.2 ≤ ‖x - c‖
    --> ⊢ z / ‖x - (c - d)‖ + z / ‖x - (d + c)‖ ≤ z / r + z / r
    gcongr <;> linarith [t c]
  have t3 : ∀ (c : Space) (r : ℝ), (r+1.4)^2 ≤ ‖X0-c‖^2 → ‖x-X0‖ ≤ 1.4 → r ≤ ‖x-c‖ := fun c r a b => by
    --> c : Space;  r : ℝ;  a : (r + 1.4) ^ 2 ≤ ‖X0 - c‖ ^ 2;  b : ‖x - X0‖ ≤ 1.4  ⊢ r ≤ ‖x - c‖
    have := dist_triangle_left X0 c x
    --> this : dist X0 c ≤ dist x X0 + dist x c
    simp only [dist_eq_norm] at this
    --> this : ‖X0 - c‖ ≤ ‖x - X0‖ + ‖x - c‖
    linarith [le_of_sq_le_sq a (norm_nonneg _)]
  have key : ∀ θ p q v : ℝ, (cos θ = 0 ∨ p+1 ≤ v) → (sin θ = 0 ∨ q+1 ≤ v) → cos θ^2*p+sin θ^2*q+1 ≤ v := fun θ p q v a b => by
    --> θ p q v : ℝ;  a : cos θ = 0 ∨ p + 1 ≤ v;  b : sin θ = 0 ∨ q + 1 ≤ v
    --> ⊢ cos θ ^ 2 * p + sin θ ^ 2 * q + 1 ≤ v
    have l : ∀ c p : ℝ, (c = 0 ∨ p ≤ v) → c^2*p ≤ c^2*v := by rintro c p (h|h); simp [h]; /-> a : cos θ = 0 ∨ p✝ + 1 ≤ v;  c : ℝ;  h : p ≤ v -/ gcongr
    linear_combination l _ _ a+l _ _ b+(v-1)*sin_sq_add_cos_sq θ
  apply key
  --> ⊢ … = 0 ∨ k ^ 2 - 7 / ‖x - (X0 - d)‖ - 7 / ‖x - (d + X0)‖ + 1 ≤ K + vn (x + d) + vn (x - d)
  · rcases le_total 1.4 ‖x-X0‖ with c | c
    --> c : 1.4 ≤ ‖x - X0‖
    · left; rw [min_eq_right (le_max_of_le_left (by linarith [pi_lt_d2]))]; /-> ⊢ cos (π / 2) = 0 -/ simp
    --> c : ‖x - X0‖ ≤ 1.4
    · right
      --> ⊢ k ^ 2 - 7 / ‖x - (X0 - d)‖ - 7 / ‖x - (d + X0)‖ + 1 ≤ K + vn (x + d) + vn (x - d)
      have a1 := t2 X1 2 1.49 (by norm_num) (by norm_num) (t3 _ _ (by simp [nsq, X0, X1, Fin.sum_univ_three]; norm_num) c)
      --> a1 : 2 / ‖x - (X1 - d)‖ + 2 / ‖x - (d + X1)‖ ≤ 2 / 1.49 + 2 / 1.49
      have a2 := t2 X2 1 3.1 (by norm_num) (by norm_num) (t3 _ _ (by simp [nsq, X0, X2, Fin.sum_univ_three]; norm_num) c)
      --> a2 : 1 / ‖x - (X2 - d)‖ + 1 / ‖x - (d + X2)‖ ≤ 1 / 3.1 + 1 / 3.1
      have a3 := t2 X3 1 2.5 (by norm_num) (by norm_num) (t3 _ _ (by simp [nsq, X0, X3, Fin.sum_univ_three]; norm_num) c)
      --> a3 : 1 / ‖x - (X3 - d)‖ + 1 / ‖x - (d + X3)‖ ≤ 1 / 2.5 + 1 / 2.5
      simp only [vn, addsub, sub_sub x]; /-> ⊢ … ≤ K + -(7 / ‖x - (X0 - d)‖ + 2 / ‖x - (X1 - d)‖ + 1 / ‖x - (X2 - d)‖ + 1 / ‖x - (X3 - d)‖) + -(7 / ‖x - (d + X0)‖ + 2 / ‖x - (d + X1)‖ + 1 / ‖x - (d + X2)‖ + 1 / ‖x - (d + X3)‖) -/ linarith
  --> ⊢ … = 0 ∨ 8 ^ 2 - … + 1 ≤ K + vn (x + d) + vn (x - d)
  · rcases le_total ‖x-X0‖ 0.6 with c | c
    --> c : ‖x - X0‖ ≤ 0.6
    · left; rw [max_eq_right (by linarith), min_eq_left (by positivity)]; /-> ⊢ sin 0 = 0 -/ simp
    --> c : 0.6 ≤ ‖x - X0‖
    · right
      --> ⊢ 8 ^ 2 - ∑ i, ![2, 1, 1, 2, 1, 1] i / ‖x - ![X1 - d, X2 - d, X3 - d, d + X1, d + X2, d + X3] i‖ + 1 ≤ K + vn (x + d) + vn (x - d)
      have a1 := t2 X0 7 0.4 (by norm_num) (by norm_num) (by linarith)
      --> a1 : 7 / ‖x - (X0 - d)‖ + 7 / ‖x - (d + X0)‖ ≤ 7 / 0.4 + 7 / 0.4
      simp [vn, addsub, sub_sub x, Fin.sum_univ_succ]; /-> ⊢ 8 ^ 2 - (2 / ‖x - (X1 - d)‖ + (‖x - (X2 - d)‖⁻¹ + (‖x - (X3 - d)‖⁻¹ + (2 / ‖x - (d + X1)‖ + (‖x - (d + X2)‖⁻¹ + ‖x - (d + X3)‖⁻¹))))) + 1 ≤ K + (-‖x - (X3 - d)‖⁻¹ + (-‖x - (X2 - d)‖⁻¹ + (-(2 / ‖x - (X1 - d)‖) + -(7 / ‖x - (X0 - d)‖)))) + (-‖x - (d + X3)‖⁻¹ + (-‖x - (d + X2)‖⁻¹ + (-(2 / ‖x - (d + X1)‖) + -(7 / ‖x - (d + X0)‖)))) -/ linarith
end My
end
end

-- Module Gau
def Gau.Facts : Prop :=
  (∀ «t» : ℕ, «t» < (7 : ℕ) → (∀ «p» : ℕ, «p» < (Numerics.«nprim» «t») → (∀ «q» : ℕ, «q» < (Numerics.«nprim» «t») → ((((Numerics.«pfst» (Numerics.«pid» «p» «q»)) = «p») ∧ ((Numerics.«psnd» (Numerics.«pid» «p» «q»)) = «q»)) ∨ (((Numerics.«pfst» (Numerics.«pid» «p» «q»)) = «q») ∧ ((Numerics.«psnd» (Numerics.«pid» «p» «q»)) = «p»)))))) ∧
  True
section
noncomputable section
namespace My
open QM Real Finset Numerics
open scoped ContDiff
def gs (a : ℝ) (A x : Space) : ℝ := exp (-a*‖x-A‖^2)
def V3 (f : ℕ → ℝ) : Space := !₂[f 0, f 1, f 2]
lemma V3_dist (f g) : ‖V3 f-V3 g‖^2 = dd3 (f 0-g 0) (f 1-g 1) (f 2-g 2) := by simp [nsq, V3, dd3, Fin.sum_univ_three]; ring
lemma gs_gto (a A) : gs a A = gto a A 0 := by ext; simp [gs, gto]
lemma gd0 (p x) : qm_gauss_derivative 0 p x = 1 := by rw [qm_gauss_derivative]; simp
lemma gd1 (p x) : qm_gauss_derivative 1 p x = -2*p*x := by rw [qm_gauss_derivative]; simp
lemma gd2 (p x) : qm_gauss_derivative 2 p x = 4*p^2*x^2-2*p := by rw [qm_gauss_derivative]; simp [gd0, gd1]; ring
lemma gd4 (p x) : qm_gauss_derivative 4 p x = 16*p^4*x^4-48*p^3*x^2+12*p^2 := by rw [qm_gauss_derivative, qm_gauss_derivative]; simp [gd2, gd1]; ring
lemma gs_h (a A x) : gs a A x = hermiteGauss a 0 (A-x) := by simp [gs, hermiteGauss, gd0, gd2, gd4, norm_sub_rev]
variable {a b : ℝ} {A B : Space}
lemma gs_trial (h : 0<a) : Trial (gs a A) := by unfold gs; fun_prop (disch := positivity)
lemma gs_slow (h : 0≤a) : Slow (gs a A) := Slow.of_bounded (by unfold gs; fun_prop) 1 fun x => by simp [gs]; /-> ⊢ 0 ≤ a * ‖x - A‖ ^ 2 -/ positivity
lemma gs_mul (h : 0<a+b) (f g x) : gs a (V3 f) x*gs b (V3 g) x = exp (-(a*b/(a+b)*dd3 (f 0-g 0) (f 1-g 1) (f 2-g 2)))*gs (a+b) (V3 fun k => (a*f k+b*g k)/(a+b)) x := by
  simp only [gs, ← exp_add]; congr 1
  --> ⊢ -a * ‖x - V3 f‖ ^ 2 + -b * ‖x - V3 g‖ ^ 2 = -… + -(a + b) * ‖x - V3 …‖ ^ 2
  simp [nsq, V3, dd3, Fin.sum_univ_three]; field_simp; /-> ⊢ (-(a * ((x.ofLp 0 - f 0) ^ 2 + (x.ofLp 1 - f 1) ^ 2 + (x.ofLp 2 - f 2) ^ 2)) + -(b * ((x.ofLp 0 - g 0) ^ 2 + (x.ofLp 1 - g 1) ^ 2 + (x.ofLp 2 - g 2) ^ 2))) * (a + b) ^ 2 = -(a * b * (a + b) * ((f 0 - g 0) ^ 2 + (f 1 - g 1) ^ 2 + (f 2 - g 2) ^ 2)) + (-b + -a) * ((x.ofLp 0 * (a + b) - (a * f 0 + b * g 0)) ^ 2 + (x.ofLp 1 * (a + b) - (a * f 1 + b * g 1)) ^ 2 + (x.ofLp 2 * (a + b) - (a * f 2 + b * g 2)) ^ 2) -/ ring
def kg (a : ℝ) (A x : Space) : ℝ := -lap (gs a A) x/2
lemma kg_trial (h : 0<a) : Trial (kg a A) := by unfold kg; rw [gs_gto]; /-> ⊢ Trial fun x => -lap (gto a A 0) x / 2 -/ fun_prop (disch := positivity)
lemma kg_h (a A x) : kg a A x = ∑ k, (-1/2)*hermiteGauss a (Pi.single k 2) (A-x) := by
  rw [kg, gs_gto, lap_gto]
  simp [gto, hermiteGauss, Fin.sum_univ_three, Fin.prod_univ_three, gd0, gd2, norm_sub_rev A]; ring
lemma gov_eq (h : 0≤a+b) (d) : gov a b d = √(π/(a+b))^3*exp (-(a*b/(a+b))*d) := by
  rw [pow_succ, sq_sqrt (by positivity), neg_mul]; /-> ⊢ gov a b d = π / (a + b) * √(π / (a + b)) * rexp (-(a * b / (a + b) * d)) -/ rfl
lemma i_gg (h : 0<a) (k : 0≤b) : ∫ x, gs a A x*gs b B x = gov a b (‖A-B‖^2) := by
  simp only [gs_h]; rw [hermiteGauss_overlap h k, gov_eq (by positivity)]; /-> ⊢ (-1) ^ (0 0 + 0 1 + 0 2) * √(π / (a + b)) ^ 3 * hermiteGauss (a * b / (a + b)) (0 + 0) (A - B) = √(π / (a + b)) ^ 3 * rexp (-(a * b / (a + b)) * ‖A - B‖ ^ 2) -/ simp [hermiteGauss, gd0, gd2, gd4]
lemma i_kg (h : 0<a) (k : 0<b) : ∫ x, kg a A x*gs b B x = gkin a b (‖A-B‖^2) := by
  simp only [gs_h, kg_h, sum_mul, mul_assoc]
  --> ⊢ ∫ (x : Space), ∑ x_1, -1 / 2 * (hermiteGauss a (Pi.single x_1 2) (A - x) * hermiteGauss b 0 (B - x)) = gkin a b (‖A - B‖ ^ 2)
  rw [integral_finsetSum _ (fun _ _ => by fun_prop (disch := positivity))]
  --> ⊢ ∑ i, ∫ (a_1 : Space), -1 / 2 * (hermiteGauss a (Pi.single i 2) (A - a_1) * hermiteGauss b 0 (B - a_1)) = gkin a b (‖A - B‖ ^ 2)
  simp only [integral_const_mul, hermiteGauss_overlap h k.le, gkin, gov_eq (add_pos h k).le]
  --> ⊢ ∑ x, -1 / 2 * ((-1) ^ (0 0 + 0 1 + 0 2) * √(π / (a + b)) ^ 3 * hermiteGauss (a * b / (a + b)) (Pi.single x 2 + 0) (A - B)) = a * b / (a + b) * (3 - 2 * (a * b / (a + b)) * ‖A - B‖ ^ 2) * (√(π / (a + b)) ^ 3 * rexp (-(a * b / (a + b)) * ‖A - B‖ ^ 2))
  simp [hermiteGauss, gd0, gd2, gd4, Fin.sum_univ_three, Fin.prod_univ_three, nsq]; ring
lemma i_kk (h : 0<a) (k : 0<b) : ∫ x, kg a A x*kg b B x = gkk a b (‖A-B‖^2) := by
  simp only [kg_h]
  --> ⊢ ∫ (x : Space), (∑ k, -1 / 2 * hermiteGauss a (Pi.single k 2) (A - x)) * ∑ k, -1 / 2 * hermiteGauss b (Pi.single k 2) (B - x) = gkk a b (‖A - B‖ ^ 2)
  rw [integral_sum_mul_sum _ _ _ _ (fun _ _ _ _ => by fun_prop (disch := positivity))]
  --> ⊢ ∑ i, ∑ j, (-1 / 2 * ∫ (x : Space), hermiteGauss a (Pi.single i 2) (A - x) * hermiteGauss b (Pi.single j 2) (B - x)) * (-1 / 2) = gkk a b (‖A - B‖ ^ 2)
  simp only [hermiteGauss_overlap h k.le, gkk, gov_eq (add_pos h k).le]
  --> ⊢ ∑ x, ∑ x_1, -1 / 2 * ((-1) ^ (Pi.single x_1 2 0 + Pi.single x_1 2 1 + Pi.single x_1 2 2) * √(π / (a + b)) ^ 3 * hermiteGauss (a * b / (a + b)) (Pi.single x 2 + Pi.single x_1 2) (A - B)) * (-1 / 2) = a * b / (a + b) * (a * b / (a + b)) * (15 - 20 * (a * b / (a + b)) * ‖A - B‖ ^ 2 + 4 * (a * b / (a + b)) * (a * b / (a + b)) * ‖A - B‖ ^ 2 * ‖A - B‖ ^ 2) * (√(π / (a + b)) ^ 3 * rexp (-(a * b / (a + b)) * ‖A - B‖ ^ 2))
  generalize a*b/(a+b) = u; generalize A-B = D
  --> u : ℝ;  D : Space
  --> ⊢ ∑ x, ∑ x_1, -1 / 2 * (… * hermiteGauss u (Pi.single x 2 + Pi.single x_1 2) D) * (-1 / 2) = u * u * (15 - 20 * u * ‖D‖ ^ 2 + 4 * u * u * ‖D‖ ^ 2 * ‖D‖ ^ 2) * (√(π / (a + b)) ^ 3 * rexp (-u * ‖D‖ ^ 2))
  simp [hermiteGauss, gd0, gd2, gd4, Fin.sum_univ_three, Fin.prod_univ_three, nsq]; ring
lemma icomm (f g : Space → ℝ) : ∫ x, f x*g x = ∫ x, g x*f x := by simp only [mul_comm]
lemma kin_green (h : 0<a) {v f} (hv : Weight v) (hf : Trial f) : form₁ v (gs a A) f = ∫ x, (kg a A x+v x*gs a A x)*f x := by
  have := kg_trial (A := A) h
  --> this : Trial (kg a A)
  have t := gs_trial (A := A) h
  --> t : Trial (gs a A)
  exact green₁ [] hv t hf (by fun_prop) (fun _ _ => ContDiff.contDiffAt (contDiff_const.mul ((contDiff_id.sub contDiff_const).norm_sq ℝ)).exp) fun _ _ => rfl
lemma pa_pos (t p) : 0 < pa t p := exp_pos _
lemma pa2 (t p q) : 0 < pa t p+pa t q := add_pos (pa_pos _ _) (pa_pos _ _)
def bs (t p : ℕ) : Space → ℝ := gs (pa t p) (V3 (px t p))
def kb (t p : ℕ) : Space → ℝ := kg (pa t p) (V3 (px t p))
@[fun_prop] lemma bs_trial (t p) : Trial (bs t p) := gs_trial (pa_pos _ _)
@[fun_prop] lemma kb_trial (t p) : Trial (kb t p) := kg_trial (pa_pos _ _)
lemma bs_mul (t p q x) : bs t p x*bs t q x = pw t p q*hermiteGauss (pa t p+pa t q) 0 (V3 (pc t p q)-x) := by
  rw [← gs_h]; /-> ⊢ bs t p x * bs t q x = pw t p q * gs (pa t p + pa t q) (V3 (pc t p q)) x -/ exact gs_mul (pa2 t p q) _ _ _
def EI (K f g h k : Space → ℝ) := ∫ x, ∫ y, f x*g x*(h y*k y)*K (x-y)
lemma EI_bs (K t p q r s) : EI K (bs t p) (bs t q) (bs t r) (bs t s) = pw t p q*pw t r s*∫ x, ∫ y, hermiteGauss (pa t p+pa t q) 0 (V3 (pc t p q)-x)*hermiteGauss (pa t r+pa t s) 0 (V3 (pc t r s)-y)*K (x-y) := by
  simp only [EI, bs_mul, ← integral_const_mul]; congr; ext; congr; ext; /-> x✝¹ x✝ : Space  ⊢ pw t p q * hermiteGauss (pa t p + pa t q) 0 (V3 (pc t p q) - x✝¹) * (pw t r s * hermiteGauss (pa t r + pa t s) 0 (V3 (pc t r s) - x✝)) * K (x✝¹ - x✝) = pw t p q * pw t r s * (hermiteGauss (pa t p + pa t q) 0 (V3 (pc t p q) - x✝¹) * hermiteGauss (pa t r + pa t s) 0 (V3 (pc t r s) - x✝) * K (x✝¹ - x✝)) -/ ring
def orb (t : ℕ) (c : ℕ → ℝ) (x : Space) := ∑ p ∈ range (nprim t), c p*bs t p x
@[fun_prop] lemma orb_trial (t c) : Trial (orb t c) := by unfold orb; /-> ⊢ Trial fun x => ∑ p ∈ range (nprim t), c p * bs t p x -/ fun_prop
lemma sc {n : ℕ} {f g : ℕ → ℝ} (h : ∀ i < n, f i = g i) : ∑ i ∈ range n, f i = ∑ i ∈ range n, g i := sum_congr rfl fun i hi => h i (mem_range.1 hi)
lemma scm {n : ℕ} {c f g : ℕ → ℝ} (h : ∀ i < n, f i = g i) : ∑ i ∈ range n, c i*f i = ∑ i ∈ range n, c i*g i := sc fun i hi => by rw [h i hi]
lemma EI_orb (H : Gau.Facts) {K t} (ht : t < 7) (hK : Weight K) (I : ℕ → ℕ → ℕ → ℕ → ℝ) (h : ∀ p q r s, EI K (bs t p) (bs t q) (bs t r) (bs t s) = I p q r s) (a b c d) :
    EI K (orb t a) (orb t b) (orb t c) (orb t d) = ∑ p ∈ range (nprim t), a p*∑ q ∈ range (nprim t), b q*∑ r ∈ range (nprim t), c r*∑ s ∈ range (nprim t), d s*
      I (pfst (pid p q)) (psnd (pid p q)) (pfst (pid r s)) (psnd (pid r s)) := by
  have e : ∀ a b x, orb t a x*orb t b x = ∑ p ∈ range (nprim t) ×ˢ range (nprim t), (a p.1*b p.2)*(bs t p.1 x*bs t p.2 x) := fun a b x => by
    --> x : Space
    --> ⊢ orb t a x * orb t b x = ∑ p ∈ range (nprim t) ×ˢ range (nprim t), a p.1 * b p.2 * (bs t p.1 x * bs t p.2 x)
    simp only [orb, sum_mul_sum, sum_product]; /-> ⊢ ∑ i ∈ range (nprim t), ∑ j ∈ range (nprim t), a i * bs t i x * (b j * bs t j x) = ∑ x_1 ∈ range (nprim t), ∑ x_2 ∈ range (nprim t), a x_1 * b x_2 * (bs t x_1 x * bs t x_2 x) -/ exact sc fun _ _ => sc fun _ _ => by ring
  simp only [EI, e]
  --> ⊢ ∫ (x : Space) (y : Space), ((∑ p ∈ range (nprim t) ×ˢ range (nprim t), a p.1 * b p.2 * (bs t p.1 x * bs t p.2 x)) * ∑ p ∈ range (nprim t) ×ˢ range (nprim t), c p.1 * d p.2 * (bs t p.1 y * bs t p.2 y)) * K (x - y) = …
  rw [interaction_sum_sum hK _ _ _ _ (fun _ _ => by fun_prop) (fun _ _ => by fun_prop)]
  --> ⊢ ∑ i ∈ range (nprim t) ×ˢ range (nprim t), a i.1 * b i.2 * ∑ j ∈ range (nprim t) ×ˢ range (nprim t), c j.1 * d j.2 * ∫ (x : Space) (y : Space), bs t i.1 x * bs t i.2 x * (bs t j.1 y * bs t j.2 y) * K (x - y) = …
  simp only [sum_product, mul_assoc (a _), mul_assoc (c _), ← mul_sum]
  --> ⊢ ∑ x ∈ range (nprim t), a x * ∑ i ∈ range (nprim t), b i * ∑ x_1 ∈ range (nprim t), c x_1 * ∑ x_2 ∈ range (nprim t), d x_2 * ∫ (x_3 : Space) (y : Space), bs t x x_3 * bs t i x_3 * (bs t x_1 y * bs t x_2 y) * K (x_3 - y) = …
  refine scm fun p hp => scm fun q hq => scm fun r hr => scm fun s hs => ?_
  --> p : ℕ;  hp : p < nprim t;  q : ℕ;  hq : q < nprim t;  r : ℕ;  hr : r < nprim t;  s : ℕ
  --> hs : s < nprim t
  --> ⊢ ∫ (x : Space) (y : Space), bs t p x * bs t q x * (bs t r y * bs t s y) * K (x - y) = …
  rw [← h, EI]
  --> ⊢ … = ∫ (x : Space) (y : Space), bs t (pfst (pid p q)) x * bs t (psnd (pid p q)) x * (bs t (pfst (pid r s)) y * bs t (psnd (pid r s)) y) * K (x - y)
  rcases H.1 t ht p hp q hq with ⟨u, v⟩ | ⟨u, v⟩ <;> rcases H.1 t ht r hr s hs with ⟨w, z⟩ | ⟨w, z⟩ <;> simp only [u, v, w, z, mul_comm]
lemma isum {n : ℕ} (c : ℕ → ℝ) {u : ℕ → Space → ℝ} {f : Space → ℝ} (hu : ∀ i, Trial (u i)) (hf : Trial f) :
    ∫ x, (∑ i ∈ range n, c i*u i x)*f x = ∑ i ∈ range n, c i*∫ x, u i x*f x := …  -- left out, as it's much like another proof
lemma isum2 {n m : ℕ} (c d : ℕ → ℝ) {u w : ℕ → Space → ℝ} (hu : ∀ i, Trial (u i)) (hw : ∀ i, Trial (w i)) :
    ∫ x, (∑ i ∈ range n, c i*u i x)*(∑ i ∈ range m, d i*w i x) = ∑ i ∈ range n, c i*∑ j ∈ range m, d j*∫ x, u i x*w j x := by
  rw [isum c hu (by fun_prop)]; refine scm fun i _ => ?_
  --> i : ℕ;  x✝ : i < n
  --> ⊢ ∫ (x : Space), u i x * ∑ i ∈ range m, d i * w i x = ∑ j ∈ range m, d j * ∫ (x : Space), u i x * w j x
  rw [icomm, isum d hw (hu i)]; /-> ⊢ ∑ i_1 ∈ range m, d i_1 * ∫ (x : Space), w i_1 x * u i x = ∑ j ∈ range m, d j * ∫ (x : Space), u i x * w j x -/ simp only [icomm (u i)]
lemma vn_eq (x) : vn x = -∑ c ∈ range 4, NZ c*(1/‖x-V3 (NX c)‖) := by
  simp [vn, sum_range_succ, NZ, NX, V3, X0, X1, X2, X3, div_eq_mul_inv]
end My
end
end

-- Module One
def One.Facts : Prop :=
  (∀ «c» : ℕ, «c» < (4 : ℕ) → (((0 : ℝ) < (Numerics.«th0» «c»)) ∧ (((0 : ℝ) < (Numerics.«Zp» «c»)) ∧ (((0 : ℝ) < (Numerics.«heta» «c»)) ∧ ((∀ «k» : ℕ, «k» < (Numerics.«tn» «c») → ((Numerics.«tcen» ((Numerics.«tof» «c») + «k»)) = «c»)) ∧ (∀ «i» : ℕ, «i» < (Numerics.«nzc» «c») … (the rest restates the numerics in Lean)
section
noncomputable section
namespace My
open QM Real Finset Numerics
def Vt (t : ℕ) (x : Space) := ∑ k ∈ range (tn t), td (tof t+k)*gs (te (tof t+k)) (V3 (tx (tof t+k))) x
@[fun_prop] lemma Vt_slow (t) : Slow (Vt t) := by
  unfold Vt
  --> ⊢ Slow fun x => ∑ k ∈ range (tn t), td (tof t + k) * gs (te (tof t + k)) (V3 (tx (tof t + k))) x
  exact Slow.sum _ fun k _ => (gs_slow (abs_nonneg _)).const_mul _
lemma xa_pos (t p k) : 0 < xa t p k := add_pos_of_pos_of_nonneg (pa_pos _ _) (abs_nonneg _)
def xg (t p k : ℕ) : Space → ℝ := gs (xa t p k) (V3 (xc t p k))
@[fun_prop] lemma xg_trial (t p k) : Trial (xg t p k) := gs_trial (xa_pos _ _ _)
def yb (t p : ℕ) (x : Space) := th t*kb t p x+∑ k ∈ range (tn t), xw t p (tof t+k)*xg t p (tof t+k) x
@[fun_prop] lemma yb_trial (t p) : Trial (yb t p) := by unfold yb; /-> ⊢ Trial fun x => th t * kb t p x + ∑ k ∈ range (tn t), xw t p (tof t + k) * xg t p (tof t + k) x -/ fun_prop
lemma yb_eq (t p x) : yb t p x = th t*kb t p x+Vt t x*bs t p x := by
  rw [yb, Vt, sum_mul]; congr 1; refine sc fun k _ => ?_
  --> k : ℕ;  x✝ : k < tn t
  --> ⊢ xw t p (tof t + k) * xg t p (tof t + k) x = td (tof t + k) * gs (te (tof t + k)) (V3 (tx (tof t + k))) x * bs t p x
  rw [mul_assoc, mul_comm _ (bs _ _ _), bs, gs_mul (xa_pos t p _), ← mul_assoc]; /-> ⊢ … = td (tof t + k) * rexp (-(pa t p * te (tof t + k) / (pa t p + te (tof t + k)) * dd3 (px t p 0 - tx (tof t + k) 0) (px t p 1 - tx (tof t + k) 1) (px t p 2 - tx (tof t + k) 2))) * gs (pa t p + te (tof t + k)) (V3 fun k_1 => (pa t p * px t p k_1 + te (tof t + k) * tx (tof t + k) k_1) / (pa t p + te (tof t + k))) x -/ rfl
variable {f : Space → ℝ}
lemma yb_int (t p) (hf : Trial f) : ∫ x, yb t p x*f x = th t*(∫ x, kb t p x*f x)+∑ k ∈ range (tn t), xw t p (tof t+k)*∫ x, xg t p (tof t+k) x*f x := by
  simp only [yb, add_mul, mul_assoc]
  --> ⊢ ∫ (x : Space), th t * (kb t p x * f x) + (∑ k ∈ range (tn t), xw t p (tof t + k) * xg t p (tof t + k) x) * f x = …
  rw [integral_add (by fun_prop) (by fun_prop), integral_const_mul, isum _ (fun _ => xg_trial _ _ _) hf]
lemma yG_eq (s p) {b} (h : 0<b) (g) : ∫ x, yb s p x*gs b (V3 g) x = yG s p b (g 0) (g 1) (g 2) := by
  simp only [yb_int _ _ (gs_trial h), kb, xg, i_kg (pa_pos _ _) h, i_gg (xa_pos _ _ _) h.le, V3_dist, yG]
lemma yK_eq (s p) {b} (h : 0<b) (g) : ∫ x, yb s p x*kg b (V3 g) x = yK s p b (g 0) (g 1) (g 2) := by
  simp only [yb_int _ _ (kg_trial h), kb, xg, icomm (gs _ _) (kg _ _), i_kk (pa_pos _ _) h, i_kg h (xa_pos _ _ _), V3_dist, yK]
lemma VV_eq (s t) {a} (h : 0<a) (g) : ∫ x, Vt s x*(Vt t x*gs a (V3 g) x) = VV s t a (g 0) (g 1) (g 2) := by
  obtain ⟨B, hB⟩ : ∃ B : ℕ → ℝ, ∀ k, -(a*te k*dd3 (g 0-tx k 0) (g 1-tx k 1) (g 2-tx k 2)) = B k := ⟨_, fun _ => rfl⟩
  obtain ⟨F, hF⟩ : ∃ F : ℕ → ℕ → ℝ, ∀ k l, vvf (a+tS k l) (B k+B l+tE k l) = F k l := ⟨_, fun _ _ => rfl⟩
  have p : ∀ k, 0 ≤ te k := fun _ => abs_nonneg _
  have sy : ∀ k l, F k l = F l k := fun k l => by simp only [← hF, tS, tE, dd3]; /-> k l : ℕ  ⊢ vvf (a + (te k + te l)) (B k + B l + -(te k * te l * ((tx k 0 - tx l 0) * (tx k 0 - tx l 0) + (tx k 1 - tx l 1) * (tx k 1 - tx l 1) + (tx k 2 - tx l 2) * (tx k 2 - tx l 2)))) = vvf (a + (te l + te k)) (B l + B k + -(te l * te k * ((tx l 0 - tx k 0) * (tx l 0 - tx k 0) + (tx l 1 - tx k 1) * (tx l 1 - tx k 1) + (tx l 2 - tx k 2) * (tx l 2 - tx k 2)))) -/ congr 1 <;> ring
  have e : ∀ k l, ∫ x, gs (te k) (V3 (tx k)) x*(gs (te l) (V3 (tx l)) x*gs a (V3 g) x) = π*√π*F k l := fun k l => by
    --> k l : ℕ
    --> ⊢ ∫ (x : Space), gs (te k) (V3 (tx k)) x * (gs (te l) (V3 (tx l)) x * gs a (V3 g) x) = π * √π * F k l
    have pk := p k
    --> pk : 0 ≤ te k
    have q := add_pos_of_nonneg_of_pos (p l) h
    --> q : 0 < te l + a
    have pl := p l
    --> pl : 0 ≤ te l
    rw [icomm]; simp only [gs_mul q, mul_assoc (exp _), integral_const_mul, i_gg q pk, V3_dist, ← hF, vvf, gov, PI]
    rw [mul_left_comm, ← exp_add, sqrt_div pi_pos.le, show a+tS k l = te l+a+te k by unfold tS; /-> ⊢ a + (te k + te l) = te l + a + te k -/ ring]
    have : ∀ u w x y : ℝ, x = y → π/u*(√π/w)*exp x = π*√π*(exp y/(u*w)) := by rintro _ _ _ _ rfl; /-> ⊢ π / u✝ * (√π / w✝) * rexp x✝ = π * √π * (rexp x✝ / (u✝ * w✝)) -/ ring
    apply this; simp only [← hB, tE, dd3]; field_simp; ring
  have I : ∀ k l, Integrable fun x => gs (te k) (V3 (tx k)) x*(gs (te l) (V3 (tx l)) x*gs a (V3 g) x) := fun k l =>
    ((gs_slow (p k)).weight.mul_rapid (by simpa only [mul_comm] using (gs_trial (A := V3 g) h).rapid.mul_slow (gs_slow (A := V3 (tx l)) (p l)))).integrable
  have tr : ∀ (c : ℕ → ℝ) (F : ℕ → ℕ → ℝ), (∀ k l, F k l = F l k) → ∀ n, ∑ k ∈ range n, c k*∑ l ∈ range n, c l*F k l = ∑ k ∈ range n, c k*(2*∑ l ∈ range k, c l*F k l+c k*F k k) := fun c F h n => by
    --> hF : ∀ (k l : ℕ), vvf (a + tS k l) (B k + B l + tE k l) = F✝ k l;  sy : ∀ (k l : ℕ), F✝ k l = F✝ l k
    --> e : ∀ (k l : ℕ), … = π * √π * F✝ k l;  c : ℕ → ℝ;  h : ∀ (k l : ℕ), F k l = F l k;  n : ℕ
    --> ⊢ ∑ k ∈ range n, c k * ∑ l ∈ range n, c l * F k l = ∑ k ∈ range n, c k * (2 * ∑ l ∈ range k, c l * F k l + c k * F k k)
    induction n with
    --> ⊢ ∑ k ∈ range 0, c k * ∑ l ∈ range 0, c l * F k l = ∑ k ∈ range 0, …
    | zero => rfl
    --> ih : ∑ k ∈ range n, c k * ∑ l ∈ range n, c l * F k l = ∑ k ∈ range n, c k * (2 * ∑ l ∈ range k, c l * F k l + c k * F k k)
    --> ⊢ ∑ k ∈ range (n + 1), c k * ∑ l ∈ range (n + 1), c l * F k l = ∑ k ∈ range (n + 1), …
    | succ n ih => simp only [sum_range_succ]; rw [← ih]; simp only [mul_add, sum_add_distrib, mul_left_comm (c _) (c n), ← mul_sum, h _ n]; /-> ⊢ ∑ x ∈ range n, c x * ∑ l ∈ range n, c l * F x l + c n * ∑ i ∈ range n, c i * F n i + (c n * ∑ l ∈ range n, c l * F n l + c n * (c n * F n n)) = ∑ x ∈ range n, c x * ∑ l ∈ range n, c l * F x l + (c n * (2 * ∑ l ∈ range n, c l * F n l) + c n * (c n * F n n)) -/ ring
  trans π*√π*∑ k ∈ range (tn s), td (tof s+k)*∑ l ∈ range (tn t), td (tof t+l)*F (tof s+k) (tof t+l)
  --> ⊢ … = π * √π * ∑ k ∈ range (tn s), td (tof s + k) * ∑ l ∈ range (tn t), td (tof t + l) * F (tof s + k) (tof t + l)
  · simp only [Vt, sum_mul _ _ (gs a _ _), mul_assoc (td _)]
    --> ⊢ ∫ (x : Space), (∑ k ∈ range (tn s), td (tof s + k) * gs (te (tof s + k)) (V3 (tx (tof s + k))) x) * ∑ x_1 ∈ range (tn t), td (tof t + x_1) * (gs (te (tof t + x_1)) (V3 (tx (tof t + x_1))) x * gs a (V3 g) x) = …
    rw [integral_sum_mul_sum _ _ _ _ fun _ _ _ _ => I _ _]
    --> ⊢ ∑ i ∈ range (tn s), ∑ j ∈ range (tn t), (td (tof s + i) * ∫ (x : Space), gs (te (tof s + i)) (V3 (tx (tof s + i))) x * (gs (te (tof t + j)) (V3 (tx (tof t + j))) x * gs a (V3 g) x) ∂volume) * td (tof t + j) = …
    simp only [e, mul_sum]; /-> ⊢ ∑ x ∈ range (tn s), ∑ x_1 ∈ range (tn t), td (tof s + x) * (π * √π * F (tof s + x) (tof t + x_1)) * td (tof t + x_1) = ∑ x ∈ range (tn s), ∑ i ∈ range (tn t), π * √π * (td (tof s + x) * (td (tof t + i) * F (tof s + x) (tof t + i))) -/ exact sc fun _ _ => sc fun _ _ => by ring
  --> ⊢ π * √π * ∑ k ∈ range (tn s), td (tof s + k) * ∑ l ∈ range (tn t), td (tof t + l) * F (tof s + k) (tof t + l) = VV s t a (g 0) (g 1) (g 2)
  simp only [VV, hB, hF, PI]; split_ifs with c
  --> c : s = t
  --> ⊢ … = π * √π * ∑ x ∈ range (tn s), td (tof s + x) * (2 * ∑ x_1 ∈ range x, td (tof s + x_1) * F (tof s + x) (tof s + x_1) + td (tof s + x) * F (tof s + x) (tof s + x))
  · subst c; /-> ⊢ π * √π * ∑ k ∈ range (tn s), td (tof s + k) * ∑ l ∈ range (tn s), td (tof s + l) * F (tof s + k) (tof s + l) = … -/ rw [tr _ _ fun _ _ => sy _ _]
  --> c : ¬s = t
  --> ⊢ … = π * √π * ∑ k ∈ range (tn s), td (tof s + k) * ∑ l ∈ range (tn t), td (tof t + l) * F (tof s + k) (tof t + l)
  · rfl
def Uf (i : ℕ) := orb (fty i) (fC i)
def Yf (i : ℕ) (x : Space) := ∑ p ∈ range (nprim (fty i)), fC i p*yb (fty i) p x
@[fun_prop] lemma Uf_trial (i) : Trial (Uf i) := orb_trial _ _
@[fun_prop] lemma Yf_trial (i) : Trial (Yf i) := by unfold Yf; /-> ⊢ Trial fun x => ∑ p ∈ range (nprim (fty i)), fC i p * yb (fty i) p x -/ fun_prop
lemma Dm_eq (i j) : ∫ x, Yf i x*Uf j x = Dm i j := by
  refine (isum2 _ _ (yb_trial _) (bs_trial _)).trans (scm fun p hp => scm fun q hq => ?_)
  --> p : ℕ;  hp : p < nprim (fty i);  q : ℕ;  hq : q < nprim (fty j)
  --> ⊢ ∫ (x : Space), yb (fty i) p x * bs (fty j) q x = YB (fty i) p (fty j) q
  rw [YB, if_pos ⟨hp, hq⟩]; /-> ⊢ … = yG (fty i) p (pa (fty j) q) (px (fty j) q 0) (px (fty j) q 1) (px (fty j) q 2) -/ exact yG_eq _ _ (pa_pos _ _) _
lemma Sm_eq (i j) : ∫ x, Yf i x*Yf j x = Sm i j := by
  have e : ∀ s p t q, p < nprim s → q < nprim t → q ≤ p → ∫ x, yb s p x*yb t q x = YY p q s t := fun s p t q a b c => by
    --> s p t q : ℕ;  a : p < nprim s;  b : q < nprim t;  c : q ≤ p
    --> ⊢ ∫ (x : Space), yb s p x * yb t q x = YY p q s t
    have P := add_pos (pa_pos s p) (pa_pos t q)
    --> P : 0 < pa s p + pa t q
    have T := gs_trial (A := V3 (cen s p t q)) P
    --> T : Trial (gs (pa s p + pa t q) (V3 (cen s p t q)))
    have : ∀ x, yb s p x*yb t q x = th t*(yb s p x*kb t q x)+th s*((∑ k ∈ range (tn t), xw t q (tof t+k)*xg t q (tof t+k) x)*kb s p x)
        +exp (-(pa s p*pa t q/(pa s p+pa t q)*pdist s p t q))*(Vt s x*(Vt t x*gs (pa s p+pa t q) (V3 (cen s p t q)) x)) := fun x => by
      --> x : Space
      --> ⊢ yb s p x * yb t q x = th t * (yb s p x * kb t q x) + th s * ((∑ k ∈ range (tn t), xw t q (tof t + k) * xg t q (tof t + k) x) * kb s p x) + rexp (-(pa s p * pa t q / (pa s p + pa t q) * pdist s p t q)) * (Vt s x * (Vt t x * gs (pa s p + pa t q) (V3 (cen s p t q)) x))
      have m : bs s p x*bs t q x = exp (-(pa s p*pa t q/(pa s p+pa t q)*pdist s p t q))*gs (pa s p+pa t q) (V3 (cen s p t q)) x := gs_mul P _ _ _
      rw [add_left_cancel (yb_eq t q x), yb_eq, yb_eq]; /-> ⊢ (th s * kb s p x + Vt s x * bs s p x) * (th t * kb t q x + Vt t x * bs t q x) = th t * ((th s * kb s p x + Vt s x * bs s p x) * kb t q x) + th s * (Vt t x * bs t q x * kb s p x) + … -/ linear_combination Vt s x*Vt t x*m
    simp only [this]
    --> ⊢ ∫ (x : Space), th t * (yb s p x * kb t q x) + th s * ((∑ k ∈ range (tn t), xw t q (tof t + k) * xg t q (tof t + k) x) * kb s p x) + rexp (-(pa s p * pa t q / (pa s p + pa t q) * pdist s p t q)) * (Vt s x * (Vt t x * gs (pa s p + pa t q) (V3 (cen s p t q)) x)) = YY p q s t
    generalize hw : gs (pa s p+pa t q) (V3 (cen s p t q)) = w at T
    --> w : Space → ℝ;  hw : gs (pa s p + pa t q) (V3 (cen s p t q)) = w;  T : Trial w
    --> ⊢ ∫ (x : Space), … + … * (Vt s x * (Vt t x * w x)) = YY p q s t
    rw [YY, if_pos ⟨a, b, c⟩, integral_add (by fun_prop) (by fun_prop), integral_add (by fun_prop) (by fun_prop)]
    simp only [integral_const_mul]
    rw [← hw, VV_eq _ _ P, isum _ (fun _ => xg_trial _ _ _) (kb_trial _ _)]
    simp only [icomm (xg _ _ _)]
    simp only [kb, xg, yK_eq _ _ (pa_pos _ _), i_kg (pa_pos _ _) (xa_pos _ _ _), V3_dist]
  refine (isum2 _ _ (yb_trial _) (yb_trial _)).trans (scm fun p hp => scm fun q hq => ?_)
  --> p : ℕ;  hp : p < nprim (fty i);  q : ℕ;  hq : q < nprim (fty j)
  --> ⊢ ∫ (x : Space), yb (fty i) p x * yb (fty j) q x = if q ≤ p then YY p q (fty i) (fty j) else YY q p (fty j) (fty i)
  split_ifs with h
  --> h : q ≤ p  ⊢ ∫ (x : Space), yb (fty i) p x * yb (fty j) q x = YY p q (fty i) (fty j)
  · exact e _ _ _ _ hp hq h
  --> h : ¬q ≤ p  ⊢ ∫ (x : Space), yb (fty i) p x * yb (fty j) q x = YY q p (fty j) (fty i)
  · rw [icomm]; /-> ⊢ ∫ (x : Space), yb (fty j) q x * yb (fty i) p x = YY q p (fty j) (fty i) -/ exact e _ _ _ _ hq hp (by omega)
def Hf (t : ℕ) (f g : Space → ℝ) := th t*form₁ (fun _ => 0) f g+∫ x, Vt t x*(f x*g x)
lemma Hf_form (t) : IsL2Form Trial (Hf t) :=
  ⟨((isL2Form_form₁ (by fun_prop)).toIsForm.mul _).add (isForm_potential (Vt_slow t).weight), fun _ h => h.memLp⟩
lemma Hf_self (t) (hf : Trial f) : Hf t f f = th t*((∫ x, gradSq f x)/2)+∫ x, Vt t x*f x^2 := by
  rw [Hf, form₁_self (by fun_prop) hf]; /-> ⊢ th t * ((∫ (x : Space), gradSq f x) / 2 + ∫ (x : Space), 0 * f x ^ 2) + ∫ (x : Space), Vt t x * (f x * f x) = … -/ simp [sq]
lemma Hf_sum (t n) (c : ℕ → ℝ) {u : ℕ → Space → ℝ} (hu : ∀ i, Trial (u i)) (hf : Trial f) :
    Hf t (fun x => ∑ i ∈ range n, c i*u i x) f = ∑ i ∈ range n, c i*Hf t (u i) f := by
  induction n with
  --> ⊢ Hf t (fun x => ∑ i ∈ range 0, c i * u i x) f = ∑ i ∈ range 0, c i * Hf t (u i) f
  | zero => simp [Hf, form₁, pd]
  | succ n ih =>
    --> ih : Hf t (fun x => ∑ i ∈ range n, c i * u i x) f = ∑ i ∈ range n, c i * Hf t (u i) f
    --> ⊢ Hf t (fun x => ∑ i ∈ range (n + 1), c i * u i x) f = ∑ i ∈ range (n + 1), c i * Hf t (u i) f
    have T : Trial fun x => ∑ i ∈ range n, c i*u i x := by fun_prop
    have F := Hf_form t
    --> F : IsL2Form Trial (Hf t)
    simp only [sum_range_succ_comm]
    --> ⊢ Hf t (fun x => c n * u n x + ∑ i ∈ range n, c i * u i x) f = c n * Hf t (u n) f + ∑ i ∈ range n, c i * Hf t (u i) f
    rw [← ih, F.symm _ f (by fun_prop) hf, F.symm _ f T hf, F.symm _ f (hu n) hf]
    --> ⊢ (Hf t f fun x => …) = c n * Hf t f (u n) + Hf t f fun x => ∑ i ∈ range n, c i * u i x
    exact F.linear f hf _ _ _ (hu n) T
lemma Hf_U {i t} (h : fty i = t) (hf : Trial f) : Hf t (Uf i) f = ∫ x, Yf i x*f x := by
  subst h
  --> ⊢ Hf (fty i) (Uf i) f = ∫ (x : Space), Yf i x * f x
  refine (Hf_sum _ _ _ (bs_trial _) hf).trans (Eq.trans (scm fun p _ => ?_) (isum _ (yb_trial _) hf).symm)
  --> p : ℕ;  x✝ : p < nprim (fty i)  ⊢ Hf (fty i) (bs (fty i) p) f = ∫ (x : Space), yb (fty i) p x * f x
  simp only [yb_eq, add_mul, mul_assoc]
  --> ⊢ Hf (fty i) (bs (fty i) p) f = ∫ (x : Space), th (fty i) * (kb (fty i) p x * f x) + Vt (fty i) x * (bs (fty i) p x * f x)
  rw [integral_add (by fun_prop) (by fun_prop), integral_const_mul, Hf, bs, kin_green (pa_pos _ _) (by fun_prop) hf]; /-> ⊢ (th (fty i) * ∫ (x : Space), (kg (pa (fty i) p) (V3 (px (fty i) p)) x + 0 * gs (pa (fty i) p) (V3 (px (fty i) p)) x) * f x) + ∫ (x : Space), Vt (fty i) x * (gs (pa (fty i) p) (V3 (px (fty i) p)) x * f x) = (th (fty i) * ∫ (a : Space), kb (fty i) p a * f a) + ∫ (a : Space), Vt (fty i) a * (gs (pa (fty i) p) (V3 (px (fty i) p)) a * f a) -/ simp [kb]
def yy (f : Space → ℝ) (i : ℕ) := ∫ x, Yf i x*f x
lemma Vt_eq (H : One.Facts) {c} (hc : c < 4) (x) : Vt c x = ∑ j ∈ range (tn c), td (tof c+j)*exp (-te (tof c+j)*‖x-V3 (NX c)‖^2) :=
  scm fun k hk => by simp only [gs, V3, tx, (H.1 c hc).2.2.2.1 k hk]
lemma centre_lo (H : One.Facts) {c} (hc : c < 4) (hf : Trial f) : -∑ i ∈ range (nzc c), yy f (fof c+i)^2 ≤ Hf c f f := by
  obtain ⟨t0, z0, -, -, ty⟩ := H.1 c hc
  --> t0 : 0 < th0 c;  z0 : 0 < Zp c;  ty : ∀ i < nzc c, fty (fof c + i) = c ∧ fof c + i < NF
  have z := div_pos z0 t0
  --> z : 0 < Zp c / th0 c
  have T : ∀ q ∈ hydrogenShells (nsh c), Trial fun x => hydrogenState (Zp c/th0 c) q (x-V3 (NX c)) := fun q hq => by
    --> q : ℕ × ℤ × ℕ;  hq : q ∈ hydrogenShells (nsh c)
    --> ⊢ Trial fun x => hydrogenState (Zp c / th0 c) q (x - V3 (NX c))
    have := trial_hydrogenState z hq; /-> this : Trial (hydrogenState (Zp c / th0 c) q) -/ fun_prop
  have few : FewBelow Trial (Hf c) 0 (nzc c) := (Hf_form c).fewBelow _ _ (fun q hq => (T q hq).memLp) (by unfold nsh nzc; split_ifs <;> decide +kernel) fun f hf o => by
    --> hf✝ : Trial f✝
    --> o : ∀ a ∈ hydrogenShells (nsh c), ∫ (x : Space), hydrogenState (Zp c / th0 c) a (x - V3 (NX c)) * f x = 0
    --> ⊢ 0 * ∫ (x : Space), f x ^ 2 ≤ Hf c f f
    have A := hf.le_form₁ (by fun_prop) (fun q hq => (T q hq).weight) fun g hg => hydrogen_shells z (V3 (NX c)) (nsh c) hg
    --> A : (bohrLevel (Zp c / th0 c) (nsh c) * ∫ (x : Space), f x ^ 2) - ∑ a ∈ hydrogenShells (nsh c), (bohrLevel (Zp c / th0 c) (nsh c) - bohrLevel (Zp c / th0 c) (a.2.2 + a.1)) * (∫ (x : Space), hydrogenState (Zp c / th0 c) a (x - V3 (NX c)) * f x) ^ 2 ≤ form₁ (fun x => -(Zp c / th0 c) / ‖x - V3 (NX c)‖) f f
    rw [sum_eq_zero fun q hq => by simp [o q hq], form₁_self (by fun_prop) hf] at A
    --> A : … - 0 ≤ (∫ (x : Space), gradSq f x) / 2 + ∫ (x : Space), -(Zp c / th0 c) / ‖x - V3 (NX c)‖ * f x ^ 2
    have B : ∫ x, (th0 c*(-(Zp c/th0 c)/‖x-V3 (NX c)‖*f x^2)-th0 c*bohrLevel (Zp c/th0 c) (nsh c)*f x^2) ≤ ∫ x, Vt c x*f x^2 := by
      refine integral_mono_ae (by fun_prop) (by fun_prop) ?_
      --> ⊢ (fun x => …) ≤ᵐ[volume] fun x => Vt c x * f x ^ 2
      filter_upwards [volume.ae_ne (V3 (NX c))] with x hx
      --> x : Space;  hx : x ≠ V3 (NX c)  ⊢ … ≤ Vt c x * f x ^ 2
      have p := norm_sub_pos_iff.2 hx
      --> p : 0 < ‖x - V3 (NX c)‖
      have := Minorant.le (g := mshh) (n := 4) ((minorant_poles 0 (Zp c) (.inr ⟨rfl, z0.le⟩)).add (.sum (J := tn c) fun j _ => minorant_gaussian (td (tof c+j)-if j = 0 then levc c else 0) (a := te (tof c+j)) (abs_nonneg _)))
        (H.2.2.2.1 c hc) (by norm_num) (by simp [mshh, msh]) p (by simp [mshh, msh]) (.inl (by simp [mshh]))
      --> this : -1e-4 ≤ 0 / ‖x - V3 (NX c)‖ ^ 2 + Zp c / ‖x - V3 (NX c)‖ + ∑ j ∈ range (tn c), (td (tof c + j) - if j = 0 then levc c else 0) * rexp (-te (tof c + j) * ‖x - V3 (NX c)‖ ^ 2)
      obtain ⟨n0, e0⟩ := H.2.2.2.2.2.2.1 c hc
      --> n0 : 0 < tn c;  e0 : te0 (tof c) = 0
      simp only [sub_mul, sum_sub_distrib, ← Vt_eq H hc] at this
      --> this : -1e-4 ≤ … + (Vt c x - ∑ x_1 ∈ range (tn c), (if x_1 = 0 then levc c else 0) * rexp (-te (tof c + x_1) * ‖x - V3 (NX c)‖ ^ 2))
      simp only [ite_mul, zero_mul, sum_ite_eq', mem_range, n0, if_true, add_zero, te, e0, abs_zero, neg_zero, exp_zero, levc] at this
      --> this : -1e-4 ≤ … + (Vt c x - (th0 c * (Zp c / th0 c / (↑(nsh c) + 1)) ^ 2 / 2 + 1e-4) * 1)
      have := mul_le_mul_of_nonneg_right this (sq_nonneg (f x))
      --> this : -1e-4 * f x ^ 2 ≤ (… + …) * f x ^ 2
      rw [bohrLevel]
      --> ⊢ … - th0 c * (-(Zp c / th0 c / (↑(nsh c) + 1)) ^ 2 / 2) * f x ^ 2 ≤ Vt c x * f x ^ 2
      linear_combination this-f x^2/‖x-V3 (NX c)‖*mul_div_cancel₀ (Zp c) t0.ne'
    rw [integral_sub (by fun_prop) (by fun_prop), integral_const_mul, integral_const_mul] at B
    --> B : (th0 c * ∫ (a : Space), -(Zp c / th0 c) / ‖a - V3 (NX c)‖ * f a ^ 2) - … * ∫ (a : Space), f a ^ 2 ≤ ∫ (x : Space), Vt c x * f x ^ 2
    rw [Hf_self _ hf, th, if_pos hc]
    --> ⊢ 0 * ∫ (x : Space), f x ^ 2 ≤ th0 c * ((∫ (x : Space), gradSq f x) / 2) + ∫ (x : Space), Vt c x * f x ^ 2
    linarith [mul_le_mul_of_nonneg_left A t0.le]
  simpa [yy] using (Hf_form c).lehmann_operator (u := fun i => Uf (fof c+i)) (h := fun i => Yf (fof c+i)) few
    (fun i hi => ⟨Uf_trial _, (Yf_trial _).memLp, fun f hf => Hf_U (ty i hi).1 hf⟩)
    (psd_congr (H.2.2.2.2.1 c hc) fun i hi j _ => by simp [Hf_U (ty i hi).1 (Uf_trial _), Dm_eq]) f hf
lemma Hf4 (H : One.Facts) (hf : Trial f) : Hf 4 f f = ∑ c ∈ range 4, Hf c f f := by
  obtain ⟨a, b, c, d, e, g, -⟩ := H.2.1
  --> a : tof 0 = 0;  b : tof 1 = tn 0;  c : tof 2 = tn 0 + tn 1;  d : tof 3 = tn 0 + tn 1 + tn 2
  --> e : tof 4 = 0;  g : tn 4 = tn 0 + tn 1 + tn 2 + tn 3
  have : ∀ x, Vt 4 x = Vt 0 x+Vt 1 x+Vt 2 x+Vt 3 x := fun x => by simp only [Vt, a, b, c, d, e, g, sum_range_add, zero_add]
  simp only [Hf_self _ hf, sum_range_succ, this, add_mul]
  simp (disch := fun_prop) only [integral_add]
  simp [th, sum_range_succ]; ring
lemma Hf_up (H : One.Facts) (hf : Test f) : Hf 4 f f ≤ form₁ vn f f+(∑ c ∈ range 4, hb c)*∫ x, f x^2 := by
  have : ∀ c ∈ range 4, Hf c f f ≤ (th0 c+8*heta c)*((∫ x, gradSq f x)/2)+hb c*(∫ x, f x^2)-∫ x, NZ c*(1/‖x-V3 (NX c)‖)*f x^2 := fun c hc => by
    --> c : ℕ;  hc : c ∈ range 4
    --> ⊢ Hf c f f ≤ ((th0 c + 8 * heta c) * ((∫ (x : Space), gradSq f x) / 2) + hb c * ∫ (x : Space), f x ^ 2) - ∫ (x : Space), NZ c * (1 / ‖x - V3 (NX c)‖) * f x ^ 2
    rw [mem_range] at hc
    --> hc : c < 4
    have e := (H.1 c hc).2.2.1
    --> e : 0 < heta c
    have B : ∫ x, Vt c x*f x^2 ≤ ∫ x, (heta c*(1/‖x-V3 (NX c)‖^2*f x^2)+hb c*f x^2-NZ c*(1/‖x-V3 (NX c)‖)*f x^2) := by
      refine integral_mono_ae (by fun_prop) (by fun_prop) ?_
      --> ⊢ (fun x => Vt c x * f x ^ 2) ≤ᵐ[volume] fun x => …
      filter_upwards [volume.ae_ne (V3 (NX c))] with x hx
      --> x : Space;  hx : x ≠ V3 (NX c)  ⊢ Vt c x * f x ^ 2 ≤ …
      have p := norm_sub_pos_iff.2 hx
      --> p : 0 < ‖x - V3 (NX c)‖
      have := Minorant.le (g := mshh) (n := 4) ((minorant_poles (heta c) (-NZ c) (.inl e)).add (.sum (J := tn c) fun j _ => minorant_gaussian (-td (tof c+j)) (a := te (tof c+j)) (abs_nonneg _)))
        (H.2.2.1 c hc) (by norm_num) (by simp [mshh, msh]) p (by simp [mshh, msh]) (.inl (by simp [mshh]))
      --> this : -hb c ≤ heta c / ‖x - V3 (NX c)‖ ^ 2 + -NZ c / ‖x - V3 (NX c)‖ + ∑ j ∈ range (tn c), -td (tof c + j) * rexp (-te (tof c + j) * ‖x - V3 (NX c)‖ ^ 2)
      simp only [neg_mul (td _), sum_neg_distrib, ← Vt_eq H hc] at this
      --> this : -hb c ≤ heta c / ‖x - V3 (NX c)‖ ^ 2 + -NZ c / ‖x - V3 (NX c)‖ + -Vt c x
      linear_combination mul_le_mul_of_nonneg_right this (sq_nonneg (f x))
    simp (disch := fun_prop) only [integral_add, integral_sub, integral_const_mul] at B
    --> B : ∫ (x : Space), Vt c x * f x ^ 2 ≤ ((heta c * ∫ (a : Space), 1 / ‖a - V3 (NX c)‖ ^ 2 * f a ^ 2) + hb c * ∫ (a : Space), f a ^ 2) - ∫ (a : Space), NZ c * (1 / ‖a - V3 (NX c)‖) * f a ^ 2
    rw [Hf_self _ hf.trial, th, if_pos hc]
    --> ⊢ th0 c * ((∫ (x : Space), gradSq f x) / 2) + ∫ (x : Space), Vt c x * f x ^ 2 ≤ …
    linarith [mul_le_mul_of_nonneg_left (hardy hf (V3 (NX c))) e.le]
  rw [Hf4 H hf.trial, form₁_self w_vn hf.trial]
  --> ⊢ ∑ c ∈ range 4, Hf c f f ≤ ((∫ (x : Space), gradSq f x) / 2 + ∫ (x : Space), vn x * f x ^ 2) + …
  refine (sum_le_sum this).trans ?_
  --> ⊢ ∑ i ∈ range 4, (((th0 i + 8 * heta i) * ((∫ (x : Space), gradSq f x) / 2) + hb i * ∫ (x : Space), f x ^ 2) - ∫ (x : Space), NZ i * (1 / ‖x - V3 (NX i)‖) * f x ^ 2) ≤ …
  rw [sum_sub_distrib, sum_add_distrib, ← integral_finsetSum _ (fun _ _ => by fun_prop)]
  --> ⊢ (∑ x ∈ range 4, (th0 x + 8 * heta x) * ((∫ (x : Space), gradSq f x) / 2) + ∑ x ∈ range 4, hb x * ∫ (x : Space), f x ^ 2) - ∫ (a : Space), ∑ i ∈ range 4, NZ i * (1 / ‖a - V3 (NX i)‖) * f a ^ 2 ≤ …
  simp only [← sum_mul, vn_eq, neg_mul, integral_neg]
  --> ⊢ ((∑ i ∈ range 4, (th0 i + 8 * heta i)) * ((∫ (x : Space), gradSq f x) / 2) + (∑ i ∈ range 4, hb i) * ∫ (x : Space), f x ^ 2) - ∫ (a : Space), (∑ i ∈ range 4, NZ i * (1 / ‖a - V3 (NX i)‖)) * f a ^ 2 ≤ ((∫ (x : Space), gradSq f x) / 2 + -∫ (a : Space), (∑ c ∈ range 4, NZ c * (1 / ‖a - V3 (NX c)‖)) * f a ^ 2) + (∑ i ∈ range 4, hb i) * ∫ (x : Space), f x ^ 2
  have : 0 ≤ ∫ x, gradSq f x := by unfold gradSq; /-> ⊢ 0 ≤ ∫ (x : Space), ∑ k, pd (unit k) f x ^ 2 -/ positivity
  nlinarith [H.2.1.2.2.2.2.2.2.2.2.2.2.1]
lemma quad_prod (n m) (A B : ℕ → ℕ → ℝ) (y) : quad n (fun i j => ∑ k ∈ range m, A i k*B j k) y = ∑ k ∈ range m, (∑ i ∈ range n, A i k*y i)*∑ i ∈ range n, B i k*y i := by
  simp only [quad_sum, quad_outer]
lemma lin_sum (n m) (c : ℕ → ℝ) (A : ℕ → ℕ → ℝ) (y : ℕ → ℝ) : ∑ i ∈ range n, (∑ l ∈ range m, c l*A i l)*y i = ∑ l ∈ range m, c l*∑ i ∈ range n, A i l*y i := by
  simp only [sum_mul, mul_sum, mul_assoc]; /-> ⊢ ∑ x ∈ range n, ∑ x_1 ∈ range m, c x_1 * (A x x_1 * y x) = ∑ x ∈ range m, ∑ i ∈ range n, c x * (A i x * y i) -/ exact sum_comm
lemma one_body (H : One.Facts) (hf : Test f) : mu0*(∫ x, f x^2)+quad NM he (yy f) ≤ form₁ vn f f := by
  obtain ⟨-, -, -, -, -, -, -, -, -, s0, -, t4, t5⟩ := H.2.1
  --> s0 : 0 < slack;  t4 : ∀ i < NJ, fty (fof 4 + i) = 4 ∧ fof 4 + i < NF
  --> t5 : ∀ i < NM, fty i = 5 ∧ i < NF
  have T := hf.trial
  --> T : Trial f
  have P : 0 ≤ quad NF (fun i j => FIN i j) (yy f) := H.2.2.2.2.2.1 _
  obtain ⟨a, ha⟩ : ∃ a : ℕ → ℝ, ∀ k, ∑ i ∈ range NF, fA i k*yy f i = a k := ⟨_, fun _ => rfl⟩
  obtain ⟨b, hb'⟩ : ∃ a : ℕ → ℝ, ∀ k, ∑ i ∈ range NF, fK i k*yy f i = a k := ⟨_, fun _ => rfl⟩
  let u := fun x => ∑ k ∈ range NJ, a k*Uf (fof 4+k) x
  let w := fun x => ∑ k ∈ range NF, b k*Yf k x
  have tu : Trial u := by unfold u; /-> ⊢ Trial fun x => ∑ k ∈ range NJ, a k * Uf (fof 4 + k) x -/ fun_prop
  have tw : Trial w := by unfold w; /-> ⊢ Trial fun x => ∑ k ∈ range NF, b k * Yf k x -/ fun_prop
  have eu : ∀ k, ∑ i ∈ range NF, AD i k*yy f i = yy u k := fun k => by
    --> k : ℕ  ⊢ ∑ i ∈ range NF, AD i k * yy f i = yy u k
    simp only [AD, lin_sum, ha]
    --> ⊢ ∑ x ∈ range NJ, Dm k (fof 4 + x) * a x = yy u k
    rw [yy, icomm, isum a (fun _ => Uf_trial _) (Yf_trial k)]
    --> ⊢ ∑ x ∈ range NJ, Dm k (fof 4 + x) * a x = ∑ i ∈ range NJ, a i * ∫ (x : Space), Uf (fof 4 + i) x * Yf k x
    exact sc fun _ _ => by rw [icomm, Dm_eq, mul_comm]
  have ew : ∀ k, ∑ i ∈ range NF, KS i k*yy f i = yy w k := fun k => by
    --> k : ℕ  ⊢ ∑ i ∈ range NF, KS i k * yy f i = yy w k
    simp only [KS, lin_sum, hb']
    --> ⊢ ∑ x ∈ range NF, Sm k x * b x = yy w k
    rw [yy, icomm, isum b Yf_trial (Yf_trial k)]
    --> ⊢ ∑ x ∈ range NF, Sm k x * b x = ∑ i ∈ range NF, b i * ∫ (x : Space), Yf i x * Yf k x
    exact sc fun _ _ => by rw [icomm, Sm_eq, mul_comm]
  have ed : ∀ k < NF, ∑ i ∈ range NF, dl i k*yy f i = yy f k := fun k hk => by simp [dl, hk]
  have hu : ∀ g, Trial g → Hf 4 u g = ∑ k ∈ range NJ, a k*yy g (fof 4+k) := fun g hg =>
    (Hf_sum _ _ _ (fun _ => Uf_trial _) hg).trans (scm fun k hk => Hf_U (t4 k hk).1 hg)
  have F := Hf_form 4
  --> F : IsL2Form Trial (Hf 4)
  have tg := F.closed (-1) u f tu T
  --> tg : Trial (-1 • u + f)
  have A := sum_le_sum fun c (hc : c ∈ range 4) => centre_lo H (mem_range.1 hc) tg
  --> A : ∑ i ∈ range 4, -∑ i_1 ∈ range (nzc i), yy (-1 • u + f) (fof i + i_1) ^ 2 ≤ ∑ i ∈ range 4, Hf i (-1 • u + f) (-1 • u + f)
  rw [← Hf4 H tg, F.linear _ tg _ _ _ tu T, F.symm _ u tg tu, F.symm _ f tg T, F.linear _ tu _ _ _ tu T, F.linear _ T _ _ _ tu T, F.symm f u T tu, hu f T, hu u tu, sum_neg_distrib] at A
  --> A : -∑ x ∈ range 4, ∑ i ∈ range (nzc x), yy (-1 • u + f) (fof x + i) ^ 2 ≤ -1 * (-1 * ∑ k ∈ range NJ, a k * yy u (fof 4 + k) + ∑ k ∈ range NJ, a k * yy f (fof 4 + k)) + (-1 * ∑ k ∈ range NJ, a k * yy f (fof 4 + k) + Hf 4 f f)
  have ey : ∀ k, yy ((-1:ℝ) • u+f) k = yy f k-yy u k := fun k => by
    --> k : ℕ  ⊢ yy (-1 • u + f) k = yy f k - yy u k
    simp only [yy]; rw [← integral_sub (by fun_prop) (by fun_prop)]; congr; ext; simp; /-> x✝ : Space  ⊢ Yf k x✝ * (-u x✝ + f x✝) = Yf k x✝ * f x✝ - Yf k x✝ * u x✝ -/ ring
  have B : 2*(∫ x, w x*f x) ≤ (∫ x, w x*w x)+∫ x, f x^2 := by
    rw [← integral_const_mul, ← integral_add (by fun_prop) (by fun_prop)]
    --> ⊢ ∫ (a : Space), 2 * (w a * f a) ≤ ∫ (a : Space), w a * w a + f a ^ 2
    exact integral_mono (by fun_prop) (by fun_prop) fun x => by nlinarith [sq_nonneg (w x-f x)]
  rw [isum b Yf_trial T, isum b Yf_trial tw] at B
  --> B : 2 * ∑ i ∈ range NF, b i * ∫ (x : Space), Yf i x * f x ≤ (∑ i ∈ range NF, b i * ∫ (x : Space), Yf i x * w x) + ∫ (x : Space), f x ^ 2
  have e : quad NF (fun i j => FIN i j) (yy f) = ∑ k ∈ range NJ, (2*(a k*yy f (fof 4+k))-a k*yy u (fof 4+k))-∑ c ∈ range 4, ∑ k ∈ range (nzc c), (yy f (fof c+k)-yy u (fof c+k))^2
      +slack*∑ k ∈ range NF, (2*(b k*∫ x, Yf k x*f x)-b k*∫ x, Yf k x*w x)-quad NM he (yy f) := by
    simp only [FIN, quad_sub, quad_add, quad_mul, quad_sum, quad_outer]
    simp only [sub_mul _ _ (yy f _), mul_assoc (2:ℝ), ← mul_sum, ha, hb']
    refine congrArg₂ _ (congrArg₂ _ (congrArg₂ _ (sc fun k hk => ?_) (sc fun c hc => sc fun k hk => ?_)) (congrArg _ (sc fun k hk => ?_))) (sc fun k hk => ?_)
    --> k : ℕ;  hk : k < NJ
    --> ⊢ a k * ∑ x ∈ range NF, (2 * (dl x (fof 4 + k) * yy f x) - AD x (fof 4 + k) * yy f x) = 2 * (a k * yy f (fof 4 + k)) - a k * yy u (fof 4 + k)
    · rw [sum_sub_distrib, ← mul_sum, eu, ed _ (t4 k hk).2]; /-> ⊢ a k * (2 * yy f (fof 4 + k) - yy u (fof 4 + k)) = 2 * (a k * yy f (fof 4 + k)) - a k * yy u (fof 4 + k) -/ ring
    --> c : ℕ;  hc : c < 4;  k : ℕ;  hk : k < nzc c
    --> ⊢ (∑ x ∈ range NF, (dl x (fof c + k) * yy f x - AD x (fof c + k) * yy f x)) * ∑ x ∈ range NF, (dl x (fof c + k) * yy f x - AD x (fof c + k) * yy f x) = …
    · rw [sum_sub_distrib, eu, ed _ ((H.1 c hc).2.2.2.2 k hk).2]; /-> ⊢ … * (yy f (fof c + k) - yy u (fof c + k)) = (yy f (fof c + k) - yy u (fof c + k)) ^ 2 -/ ring
    --> k : ℕ;  hk : k < NF
    --> ⊢ b k * ∑ x ∈ range NF, (2 * (dl x k * yy f x) - KS x k * yy f x) = … - b k * ∫ (x : Space), Yf k x * w x
    · rw [sum_sub_distrib, ← mul_sum, ew, ed _ hk]; unfold yy; /-> ⊢ b k * ((2 * ∫ (x : Space), Yf k x * f x) - ∫ (x : Space), Yf k x * w x) = … -/ ring
    --> k : ℕ;  hk : k < NM
    --> ⊢ (∑ i ∈ range NF, dl i k * yy f i) * ∑ i ∈ range NF, EH i k * yy f i = ∑ j ∈ range NM, yy f k * he k j * yy f j
    · simp only [EH, lin_sum]; rw [ed _ (t5 k hk).2, mul_sum]
      --> ⊢ ∑ i ∈ range NM, yy f k * (he k i * ∑ i_1 ∈ range NF, dl i_1 i * yy f i_1) = …
      exact sc fun l hl => by rw [ed _ (t5 l hl).2]; /-> l : ℕ;  hl : l < NM  ⊢ yy f k * (he k l * yy f l) = yy f k * he k l * yy f l -/ ring
  rw [e] at P
  --> P : 0 ≤ ∑ k ∈ range NJ, (2 * (a k * yy f (fof 4 + k)) - a k * yy u (fof 4 + k)) - ∑ c ∈ range 4, ∑ k ∈ range (nzc c), (yy f (fof c + k) - yy u (fof c + k)) ^ 2 + slack * ∑ k ∈ range NF, (2 * (b k * ∫ (x : Space), Yf k x * f x) - b k * ∫ (x : Space), Yf k x * w x) - quad NM he (yy f)
  simp only [sum_sub_distrib, ← mul_sum, ey] at P A
  --> P : 0 ≤ 2 * ∑ i ∈ range NJ, a i * yy f (fof 4 + i) - ∑ x ∈ range NJ, a x * yy u (fof 4 + x) - … + slack * ((2 * ∑ i ∈ range NF, b i * ∫ (x : Space), Yf i x * f x) - ∑ x ∈ range NF, b x * ∫ (x_1 : Space), Yf x x_1 * w x_1) - quad NM he (yy f)
  --> A : -∑ x ∈ range 4, ∑ x_1 ∈ range (nzc x), (yy f (fof x + x_1) - yy u (fof x + x_1)) ^ 2 ≤ …
  unfold mu0
  --> ⊢ (-(slack + ∑ c ∈ range 4, hb c) * ∫ (x : Space), f x ^ 2) + quad NM he (yy f) ≤ form₁ vn f f
  linarith [Hf_up H hf, mul_le_mul_of_nonneg_left B s0.le]
lemma Yf_orb (H : One.Facts) {i} (h : i < NM) : Yf i = orb 5 (fC i) := by
  obtain ⟨-, -, -, -, -, -, a, b, c, -, -, -, t5⟩ := H.2.1
  --> a : tn 5 = 1;  b : td (tof 5) = 1;  c : te0 (tof 5) = 0;  t5 : ∀ i < NM, fty i = 5 ∧ i < NF
  ext x; /-> x : Space  ⊢ Yf i x = orb 5 (fC i) x -/ simp [Yf, orb, (t5 i h).1, yb_eq, th, Vt, a, b, c, te, gs]
end My
end
end

-- Module Sdp
def Sdp.Facts : Prop :=
  (Numerics.psd Numerics.«MM» fun «a» «b» : ℕ => (Numerics.«XQ» («a» / (Numerics.«NM»)) («a» % (Numerics.«NM»)) («b» / (Numerics.«NM»)) («b» % (Numerics.«NM»)))) ∧
  (Numerics.psd Numerics.«MM» fun «a» «b» : ℕ => (Numerics.«XS» («a» / (Numerics.«NM»)) («a» % (Numerics.«NM»)) («b» / (Numerics.«NM»)) («b» % (Numerics.«NM»)))) ∧
  (Numerics.psd Numerics.«MM» fun «a» «b» : ℕ => (Numerics.«XT» («a» / (Numerics.«NM»)) («a» % (Numerics.«NM»)) («b» / (Numerics.«NM»)) («b» % (Numerics.«NM»)))) ∧
  (Numerics.psd (Numerics.«NM») fun «a» «b» : ℕ => (Numerics.«XN» «a» «b»)) ∧
  (Numerics.psd (Numerics.«NM») fun «a» «b» : ℕ => (Numerics.«XH» «a» «b»)) ∧
  (Numerics.psd (Numerics.«NM») fun «a» «b» : ℕ => ((Numerics.«he» «a» «b») - (Numerics.«A1» «a» «b»))) ∧
  ((0 : ℝ) ≤ (Numerics.«Xt»)) ∧
  True
section
noncomputable section
namespace My
open QM Finset Numerics SpinOrbitals
def S2 (f : ℕ → ℕ → ℝ) := ∑ p ∈ range NM, ∑ q ∈ range NM, f p q
def S4 (f : ℕ → ℕ → ℕ → ℕ → ℝ) := S2 fun p q => S2 fun r s => f p q r s
def PSD4 (X : ℕ → ℕ → ℕ → ℕ → ℝ) := psd (NM*NM) fun a b => X (a/NM) (a%NM) (b/NM) (b%NM)
lemma flat4 (f : ℕ → ℕ → ℕ → ℕ → ℝ) : ∑ a ∈ range (NM*NM), ∑ b ∈ range (NM*NM), f (a/NM) (a%NM) (b/NM) (b%NM) = S4 f := by
  simp only [sum_range_div_mod NM NM (f _ _)]
  --> ⊢ ∑ x ∈ range (NM * NM), ∑ i ∈ range NM, ∑ j ∈ range NM, f (x / NM) (x % NM) i j = S4 f
  exact sum_range_div_mod NM NM fun p q => S2 (f p q)
lemma gram4 {X} (h : PSD4 X) (u : ℕ → ℕ → Fock) : 0 ≤ S4 fun p q r s => X p q r s*inner ℝ (u p q) (u r s) := by
  rw [← flat4]; /-> ⊢ 0 ≤ ∑ a ∈ range (NM * NM), ∑ b ∈ range (NM * NM), X (a / NM) (a % NM) (b / NM) (b % NM) * inner ℝ (u (a / NM) (a % NM)) (u (b / NM) (b % NM)) -/ exact Fock.sum_inner_nonneg h fun a => u (a/NM) (a%NM)
lemma c2 {f g} (h : ∀ p < NM, ∀ q < NM, f p q = g p q) : S2 f = S2 g := sc fun p a => sc (h p a)
lemma c4 {f g} (h : ∀ p q r s, f p q r s = g p q r s) : S4 f = S4 g := by congr; ext; /-> x✝³ x✝² x✝¹ x✝ : ℕ  ⊢ f x✝³ x✝² x✝¹ x✝ = g x✝³ x✝² x✝¹ x✝ -/ apply h
lemma w12 (f) : S4 f = S4 fun p q r s => f q p r s := by unfold S4 S2; /-> ⊢ ∑ p ∈ range NM, ∑ q ∈ range NM, (fun p q => ∑ p_1 ∈ range NM, ∑ q_1 ∈ range NM, (fun r s => f p q r s) p_1 q_1) p q = ∑ p ∈ range NM, ∑ q ∈ range NM, (fun p q => ∑ p_1 ∈ range NM, ∑ q_1 ∈ range NM, (fun r s => (fun p q r s => f q p r s) p q r s) p_1 q_1) p q -/ exact sum_comm
lemma w23 (f) : S4 f = S4 fun p q r s => f p r q s := sc fun _ _ => sum_comm
lemma w34 (f) : S4 f = S4 fun p q r s => f p q s r := c2 fun _ _ _ _ => sum_comm
lemma a2 (f g) : S2 f+S2 g = S2 fun p q => f p q+g p q := by simp only [S2, sum_add_distrib]
lemma m2 (c f) : c*S2 f = S2 fun p q => c*f p q := by simp only [S2, mul_sum]
lemma a4 (f g) : S4 f+S4 g = S4 fun p q r s => f p q r s+g p q r s := by simp only [S4, a2]
lemma m4 (c f) : c*S4 f = S4 fun p q r s => c*f p q r s := by simp only [S4, m2]
lemma n2 {f g} (h : 0 ≤ S2 f) (e : ∀ p q, f p q = g p q) : 0 ≤ S2 g := h.trans_eq (c2 fun _ _ _ _ => e _ _)
lemma n4 {f g} (h : 0 ≤ S4 f) (e : ∀ p q r s, f p q r s = g p q r s) : 0 ≤ S4 g := h.trans_eq (c4 e)
lemma p4 {f g} (h : 0 ≤ S4 f) (k : 0 ≤ S4 g) : 0 ≤ S4 fun p q r s => f p q r s+g p q r s := a4 f g ▸ add_nonneg h k
lemma d4 (f : ℕ → ℕ → ℕ → ℕ → ℝ) : S4 (fun p q r s => dl r s*f p q r s) = S2 fun p q => ∑ r ∈ range NM, f p q r r :=
  c2 fun p _ q _ => sc fun r h => by simp [dl, h]
variable (m : SpinOrbitals (·%2) (spinCount 5 3))
def md (p s : ℕ) := 2*p+s
lemma mdm (p) : md p 0%2 = 0 ∧ md p 1%2 = 1 := by unfold md; omega
lemma dmd (p q) : δ (md p 0) (md q 0) = dl p q ∧ δ (md p 1) (md q 1) = dl p q ∧ δ (md p 0) (md q 1) = 0 ∧ δ (md p 1) (md q 0) = 0 := by
  simp [δ, md, dl]; omega
def g1 (p q : ℕ) := m.γ (md p 0) (md q 0)+m.γ (md p 1) (md q 1)
def Gs (a b p q r s : ℕ) := m.Γ (md p a) (md q b) (md r a) (md s b)
def g2 (p q r s : ℕ) := Gs m 0 0 p q r s+Gs m 0 1 p q r s+Gs m 1 0 p q r s+Gs m 1 1 p q r s
lemma g1c (p q) : g1 m p q = g1 m q p := by simp only [g1, m.γ_comm (md p _)]
lemma g2x (p q r s) : g2 m p q r s = g2 m q p s r := by
  have : ∀ a b, Gs m a b p q r s = Gs m b a q p s r := fun a b => by rw [Gs, Γ_swap_left, Γ_swap_right, neg_neg]; /-> a b : ℕ  ⊢ m.Γ (md q b) (md p a) (md s b) (md r a) = Gs m b a q p s r -/ rfl
  simp only [g2, this]; /-> ⊢ Gs m 0 0 q p s r + Gs m 1 0 q p s r + Gs m 0 1 q p s r + Gs m 1 1 q p s r = Gs m 0 0 q p s r + Gs m 0 1 q p s r + Gs m 1 0 q p s r + Gs m 1 1 q p s r -/ ring
lemma sos (H : Sdp.Facts) (W : ℕ → ℕ → ℕ → ℕ → ℝ) (hW : PSD4 fun p q r s => W p q r s-A2 p q r s-A2 q p s r) :
    -A0 ≤ S2 (fun p q => he p q*g1 m p q)+S4 (fun p q r s => W p q r s*g2 m p q r s)/2 := by
  obtain ⟨hQ, hS, hT, hN, hH, h1, ht, -⟩ := H
  --> hQ : psd MM fun a b => XQ (a / NM) (a % NM) (b / NM) (b % NM)
  --> hS : psd MM fun a b => XS (a / NM) (a % NM) (b / NM) (b % NM)
  --> hT : psd MM fun a b => XT (a / NM) (a % NM) (b / NM) (b % NM);  hN : psd NM fun a b => XN a b
  --> hH : psd NM fun a b => XH a b;  h1 : psd NM fun a b => he a b - A1 a b;  ht : 0 ≤ Xt
  have D : 0 ≤ S4 fun p q r s => (W p q r s-A2 p q r s-A2 q p s r)*g2 m p q r s := by
    have k := fun a b => gram4 hW fun p q => m.a (md q b) (m.a (md p a) m.Ψ)
    --> k : ∀ (a b : ℕ), 0 ≤ S4 fun p q r s => (W p q r s - A2 p q r s - A2 q p s r) * inner ℝ ((m.a (md q b)) ((m.a (md p a)) m.Ψ)) ((m.a (md s b)) ((m.a (md r a)) m.Ψ))
    exact n4 (p4 (p4 (k 0 0) (k 0 1)) (p4 (k 1 0) (k 1 1))) fun p q r s => by simp only [g2, Gs, Γ]; /-> p q r s : ℕ  ⊢ (long) -/ ring
  have Q : 0 ≤ S4 fun p q r s => XQ p q r s*(4*dl p r*dl q s-2*dl p s*dl q r-2*dl p r*g1 m q s-2*dl q s*g1 m p r+dl p s*g1 m q r+dl q r*g1 m p s+g2 m p q r s) := by
    have k := fun a b => gram4 (X := XQ) hQ fun p q => m.c (md p a) (m.c (md q b) m.Ψ)
    --> k : ∀ (a b : ℕ), 0 ≤ S4 fun p q r s => XQ p q r s * inner ℝ ((m.c (md p a)) ((m.c (md q b)) m.Ψ)) ((m.c (md r a)) ((m.c (md s b)) m.Ψ))
    exact n4 (p4 (p4 (k 0 0) (k 0 1)) (p4 (k 1 0) (k 1 1))) fun p q r s => by
      --> p q r s : ℕ
      --> ⊢ XQ p q r s * inner ℝ ((m.c (md p 0)) ((m.c (md q 0)) m.Ψ)) ((m.c (md r 0)) ((m.c (md s 0)) m.Ψ)) + XQ p q r s * inner ℝ ((m.c (md p 0)) ((m.c (md q 1)) m.Ψ)) ((m.c (md r 0)) ((m.c (md s 1)) m.Ψ)) + (XQ p q r s * inner ℝ ((m.c (md p 1)) ((m.c (md q 0)) m.Ψ)) ((m.c (md r 1)) ((m.c (md s 0)) m.Ψ)) + XQ p q r s * inner ℝ ((m.c (md p 1)) ((m.c (md q 1)) m.Ψ)) ((m.c (md r 1)) ((m.c (md s 1)) m.Ψ))) = …
      simp only [m.Q, dmd, g2, Gs, g1, m.Γ_comm (md r _), m.γ_comm (md r _), m.γ_comm (md s _)]; ring
  obtain ⟨e, ee, e0⟩ : ∃ e : ℕ → ℕ → Fock, (∀ p q r s, inner ℝ (e p q) (e r s) = δ q s*m.γ p r-m.Γ p s r q) ∧ ∀ p q, inner ℝ (e p q) m.Ψ = m.γ p q :=
    ⟨fun p q => m.c q (m.a p m.Ψ), m.G, fun p q => m.adjoint _ _ _⟩
  have S : 0 ≤ S4 fun p q r s => XS p q r s*(dl q s*g1 m p r+g2 m p s q r-XV p q*g1 m r s-XV r s*g1 m p q+XV p q*XV r s) :=
    n4 (gram4 (X := XS) hS fun p q => e (md p 0) (md q 0)+e (md p 1) (md q 1)-XV p q • m.Ψ) fun p q r s => by
      --> p q r s : ℕ
      --> ⊢ XS p q r s * inner ℝ (e (md p 0) (md q 0) + e (md p 1) (md q 1) - XV p q • m.Ψ) (e (md r 0) (md s 0) + e (md r 1) (md s 1) - XV r s • m.Ψ) = XS p q r s * (dl q s * g1 m p r + g2 m p s q r - XV p q * g1 m r s - XV r s * g1 m p q + XV p q * XV r s)
      simp only [inner_add_left, inner_add_right, inner_sub_left, inner_sub_right, real_inner_smul_left, real_inner_smul_right, real_inner_comm (e _ _) m.Ψ, ee, e0, m.normal, dmd, g1, g2, Gs, m.Γ_swap_right _ _ (md q _)]; ring
  have T : 0 ≤ S4 fun p q r s => XT p q r s*(3/2*dl q s*g1 m p r-g2 m p s q r/2-g2 m p s r q) := by
    have k := fun a b => gram4 (X := XT) hT fun p q => e (md p a) (md q b)
    --> k : ∀ (a b : ℕ), 0 ≤ S4 fun p q r s => XT p q r s * inner ℝ (e (md p a) (md q b)) (e (md r a) (md s b))
    have l := gram4 (X := XT) hT fun p q => (1/2:ℝ) • (e (md p 0) (md q 0)-e (md p 1) (md q 1))
    --> l : 0 ≤ S4 fun p q r s => XT p q r s * inner ℝ ((1 / 2) • (e (md p 0) (md q 0) - e (md p 1) (md q 1))) ((1 / 2) • (e (md r 0) (md s 0) - e (md r 1) (md s 1)))
    exact n4 (p4 (p4 (k 0 1) (k 1 0)) (p4 l l)) fun p q r s => by
      --> p q r s : ℕ
      --> ⊢ XT p q r s * inner ℝ (e (md p 0) (md q 1)) (e (md r 0) (md s 1)) + XT p q r s * inner ℝ (e (md p 1) (md q 0)) (e (md r 1) (md s 0)) + (XT p q r s * inner ℝ ((1 / 2) • (e (md p 0) (md q 0) - e (md p 1) (md q 1))) ((1 / 2) • (e (md r 0) (md s 0) - e (md r 1) (md s 1))) + XT p q r s * inner ℝ ((1 / 2) • (e (md p 0) (md q 0) - e (md p 1) (md q 1))) ((1 / 2) • (e (md r 0) (md s 0) - e (md r 1) (md s 1)))) = …
      simp only [inner_sub_left, inner_sub_right, real_inner_smul_left, real_inner_smul_right, ee, dmd, g1, g2, Gs, m.Γ_swap_right _ _ (md q _)]; ring
  have si : ∀ s (f : ℕ → ℝ), ∑ r ∈ (range NM).image (md · s), f r = ∑ r ∈ range NM, f (md r s) := fun s f => sum_image fun a _ b _ h => by simpa [md] using h
  have sI : ∀ s < 2, ∀ r ∈ (range NM).image (md · s), r%2 = s := fun s h => forall_mem_image.2 fun r _ => by unfold md; /-> s : ℕ;  h : s < 2;  r : ℕ;  x✝ : r ∈ range NM  ⊢ (2 * r + s) % 2 = s -/ omega
  have N : 0 ≤ S2 fun p q => XN p q*(4*g1 m p q-∑ r ∈ range NM, g2 m p r q r) := by
    have k := fun a b (hb : b < 2) => psd_trace hN (m.psd_contraction b (sI b hb) NM (md · a)) fun i _ j _ => by
      --> a b : ℕ;  hb : b < 2;  i : ℕ;  x✝¹ : i < NM;  j : ℕ;  x✝ : j < NM
      --> ⊢ (↑(spinCount 5 3 b) - δ (md j a % 2) b) * m.γ (md i a) (md j a) - ∑ r ∈ image (fun x => md x b) (range NM), m.Γ (md i a) r (md j a) r = (↑(spinCount 5 3 b) - δ (md i a % 2) b) * m.γ (md j a) (md i a) - ∑ r ∈ image (fun x => md x b) (range NM), m.Γ (md j a) r (md i a) r
      simp only [m.γ_comm (md i a), m.Γ_comm (md i a)]; /-> ⊢ … * m.γ (md j a) (md i a) - ∑ x ∈ image (fun x => md x b) (range NM), m.Γ (md j a) x (md i a) x = … - ∑ x ∈ image (fun x => md x b) (range NM), m.Γ (md j a) x (md i a) x -/ simp [md]
    --> k : ∀ (a b : ℕ), b < 2 → 0 ≤ ∑ i ∈ range NM, ∑ j ∈ range NM, XN i j * ((↑(spinCount 5 3 b) - δ (md j a % 2) b) * m.γ (md i a) (md j a) - ∑ r ∈ image (fun x => md x b) (range NM), m.Γ (md i a) r (md j a) r)
    have := add_nonneg (add_nonneg (k 0 0 two_pos) (k 1 0 two_pos)) (add_nonneg (k 0 1 one_lt_two) (k 1 1 one_lt_two))
    simp only [← sum_add_distrib] at this
    refine n2 this fun p q => ?_
    --> p q : ℕ  ⊢ (long)
    simp only [si, g2, Gs, g1, sum_add_distrib, mdm]; norm_num [δ, spinCount]; ring
  have gr : ∀ {X} (_ : psd NM X) (u v : ℕ → Fock), 0 ≤ S2 fun p q => X p q*inner ℝ (u p) (u q)+X p q*inner ℝ (v p) (v q) := fun h u v => by
    --> X✝ : ℕ → ℕ → ℝ;  h : psd NM X✝;  u v : ℕ → Fock
    --> ⊢ 0 ≤ S2 fun p q => X✝ p q * inner ℝ (u p) (u q) + X✝ p q * inner ℝ (v p) (v q)
    rw [← a2]; /-> ⊢ 0 ≤ (S2 fun p q => X✝ p q * inner ℝ (u p) (u q)) + S2 fun p q => X✝ p q * inner ℝ (v p) (v q) -/ exact add_nonneg (Fock.sum_inner_nonneg h u) (Fock.sum_inner_nonneg h v)
  --> gr : ∀ {X : ℕ → ℕ → ℝ}, psd NM X → ∀ (u v : ℕ → Fock), 0 ≤ S2 fun p q => X p q * inner ℝ (u p) (u q) + X p q * inner ℝ (v p) (v q)
  have Hh : 0 ≤ S2 fun p q => XH p q*(2*dl p q-g1 m p q) := n2 (gr hH (fun p => m.c (md p 0) m.Ψ) fun p => m.c (md p 1) m.Ψ) fun p q => by
    --> p q : ℕ
    --> ⊢ XH p q * inner ℝ ((m.c (md p 0)) m.Ψ) ((m.c (md q 0)) m.Ψ) + XH p q * inner ℝ ((m.c (md p 1)) m.Ψ) ((m.c (md q 1)) m.Ψ) = XH p q * (2 * dl p q - g1 m p q)
    rw [g1c]; simp only [inner_c, m.normal, dmd, g1, γ]; /-> ⊢ XH p q * (dl p q * 1 - inner ℝ ((m.a (md q 0)) m.Ψ) ((m.a (md p 0)) m.Ψ)) + XH p q * (dl p q * 1 - inner ℝ ((m.a (md q 1)) m.Ψ) ((m.a (md p 1)) m.Ψ)) = XH p q * (2 * dl p q - (inner ℝ ((m.a (md q 0)) m.Ψ) ((m.a (md p 0)) m.Ψ) + inner ℝ ((m.a (md q 1)) m.Ψ) ((m.a (md p 1)) m.Ψ))) -/ ring
  have O : 0 ≤ S2 fun p q => (he p q-A1 p q)*g1 m p q := n2 (gr h1 (fun p => m.a (md p 0) m.Ψ) fun p => m.a (md p 1) m.Ψ) fun p q => by simp only [g1, γ]; /-> p q : ℕ  ⊢ (he p q - A1 p q) * inner ℝ ((m.a (md p 0)) m.Ψ) ((m.a (md q 0)) m.Ψ) + (he p q - A1 p q) * inner ℝ ((m.a (md p 1)) m.Ψ) ((m.a (md q 1)) m.Ψ) = (he p q - A1 p q) * (inner ℝ ((m.a (md p 0)) m.Ψ) ((m.a (md q 0)) m.Ψ) + inner ℝ ((m.a (md p 1)) m.Ψ) ((m.a (md q 1)) m.Ψ)) -/ ring
  have Tr : S2 (fun p q => dl p q*g1 m p q) ≤ 5 := by
    have := add_le_add (m.trace_le 0 (sI 0 two_pos)) (m.trace_le 1 (sI 1 one_lt_two))
    --> this : ∑ r ∈ image (fun x => md x 0) (range NM), m.γ r r + ∑ r ∈ image (fun x => md x 1) (range NM), m.γ r r ≤ ↑(spinCount 5 3 0) + ↑(spinCount 5 3 1)
    rw [si, si, ← sum_add_distrib] at this
    --> this : ∑ x ∈ range NM, (m.γ (md x 0) (md x 0) + m.γ (md x 1) (md x 1)) ≤ ↑(spinCount 5 3 0) + ↑(spinCount 5 3 1)
    exact (sc fun p h => by simp [dl, h, g1]).trans_le (this.trans (by norm_num [spinCount]))
  have gx := g2x m
  --> gx : ∀ (p q r s : ℕ), g2 m p q r s = g2 m q p s r
  generalize g1 m = g at *
  --> g : ℕ → ℕ → ℝ
  --> Q : 0 ≤ S4 fun p q r s => XQ p q r s * (… - 2 * dl p r * g q s - 2 * dl q s * g p r + dl p s * g q r + dl q r * g p s + g2 m p q r s)
  --> S : 0 ≤ S4 fun p q r s => XS p q r s * (dl q s * g p r + g2 m p s q r - XV p q * g r s - XV r s * g p q + XV p q * XV r s)
  --> T : 0 ≤ S4 fun p q r s => XT p q r s * (3 / 2 * dl q s * g p r - g2 m p s q r / 2 - g2 m p s r q)
  --> N : 0 ≤ S2 fun p q => XN p q * (4 * g p q - ∑ r ∈ range NM, g2 m p r q r)
  --> Hh : 0 ≤ S2 fun p q => XH p q * (2 * dl p q - g p q);  O : 0 ≤ S2 fun p q => (he p q - A1 p q) * g p q
  --> Tr : (S2 fun p q => dl p q * g p q) ≤ 5
  --> ⊢ -A0 ≤ (S2 fun p q => he p q * g p q) + (S4 fun p q r s => W p q r s * g2 m p q r s) / 2
  generalize g2 m = G at *
  --> G : ℕ → ℕ → ℕ → ℕ → ℝ;  D : 0 ≤ S4 fun p q r s => (W p q r s - A2 p q r s - A2 q p s r) * G p q r s
  --> gx : ∀ (p q r s : ℕ), G p q r s = G q p s r;  Q : 0 ≤ S4 fun p q r s => XQ p q r s * (… + G p q r s)
  --> S : 0 ≤ S4 fun p q r s => XS p q r s * (dl q s * g p r + G p s q r - XV p q * g r s - XV r s * g p q + XV p q * XV r s)
  --> T : 0 ≤ S4 fun p q r s => XT p q r s * (3 / 2 * dl q s * g p r - G p s q r / 2 - G p s r q)
  --> N : 0 ≤ S2 fun p q => XN p q * (4 * g p q - ∑ r ∈ range NM, G p r q r)
  --> ⊢ -A0 ≤ (S2 fun p q => he p q * g p q) + (S4 fun p q r s => W p q r s * G p q r s) / 2
  have E : S4 (fun p q r s => dl q s*(XQ p q r s*(4*dl p r-2*g p r)+(XS p q r s+3/2*XT p q r s)*g p r+XN p r*G p q r s))
      +S4 (fun p q r s => dl q r*(XQ p q r s*(g p s-2*dl p s)))+S4 (fun p q r s => dl p r*(-2*XQ p q r s*g q s))+S4 (fun p q r s => dl p s*(XQ p q r s*g q r))
      +S4 (fun p q r s => -XS p q r s*XV p q*g r s)+S4 (fun p q r s => XS p q r s*(XV p q*XV r s-XV r s*g p q))
      +S2 (fun p q => XN p q*(4*g p q-∑ r ∈ range NM, G p r q r))+S2 (fun p q => XH p q*(2*dl p q-g p q))+S2 (fun p q => (he p q-A1 p q)*g p q)
      +S2 (fun p q => 4*XQ p q p q-2*XQ p q q p)
      = S2 (fun p q => 4*XQ p q p q-2*XQ p q q p+S2 (fun r s => XS p q r s*XV p q*XV r s)+2*dl p q*XH p q)+S2 (fun p q => he p q*g p q)+Xt*S2 (fun p q => dl p q*g p q)
      +S2 (fun p q => dl p q*∑ r ∈ range NM, (4*XQ p r q r-2*XQ p r r q)) := by
    rw [w23, d4, w34, w23, d4, w12, w34, w23, d4, w12, w23, d4, w23, w12, w34, w23]
    --> ⊢ ((((((((((S2 fun p q => ∑ r ∈ range NM, (XQ p r q r * (4 * dl p q - 2 * g p q) + (XS p r q r + 3 / 2 * XT p r q r) * g p q + XN p q * G p r q r)) + S2 fun p q => ∑ r ∈ range NM, XQ p r r q * (g p q - 2 * dl p q)) + S2 fun p q => ∑ r ∈ range NM, -2 * XQ r p r q * g p q) + S2 fun p q => ∑ r ∈ range NM, XQ r p q r * g p q) + S4 fun p q r s => -XS r s p q * XV r s * g p q) + …) + …) + …) + …) + …) = …
    simp only [S4, m2, a2]
    --> ⊢ (S2 fun p q => ((… + … + … + ∑ r ∈ range NM, XQ r p q r * g p q + S2 fun r s => -XS r s p q * XV r s * g p q) + S2 fun r s => …) + … + XH p q * (2 * dl p q - g p q) + (he p q - A1 p q) * g p q + (4 * XQ p q p q - 2 * XQ p q q p)) = S2 fun p q => … + he p q * g p q + Xt * (dl p q * g p q) + …
    refine c2 fun p _ q _ => ?_
    --> p : ℕ;  x✝¹ : p < NM;  q : ℕ;  x✝ : q < NM  ⊢ (long)
    simp only [A1, S2b, S2]
    have : ∀ f g : ℕ → ℝ, ∀ a b : ℝ, (a = b) → (∀ r, f r = g r) → a+∑ r ∈ range NM, f r = b+∑ r ∈ range NM, g r := by intro f g a b h k; simp only [h, k]
    have x : ∀ r s, XS p q r s*(XV p q*XV r s-XV r s*g p q) = XS p q r s*XV p q*XV r s-XS p q r s*XV r s*g p q := by intros; /-> ⊢ XS p q r✝ s✝ * (XV p q * XV r✝ s✝ - XV r✝ s✝ * g p q) = XS p q r✝ s✝ * XV p q * XV r✝ s✝ - XS p q r✝ s✝ * XV r✝ s✝ * g p q -/ ring
    simp only [x, neg_mul, sum_neg_distrib, sum_add_distrib, sum_sub_distrib, ← sum_mul, ← mul_sum, ← sum_div]; ring
  have E0 : S2 (fun p q => dl p q*∑ r ∈ range NM, (4*XQ p r q r-2*XQ p r r q)) = S2 (fun p q => 4*XQ p q p q-2*XQ p q q p) := sc fun p h => by simp [dl, h]
  have e1 : S4 (fun p q r s => (XS p q r s-XT p q r s/2)*G p s q r) = S4 fun p q r s => (XS p r s q-XT p r s q/2)*G p q r s := by rw [w34, w23]
  have e2 : S4 (fun p q r s => XT p q r s*G p s r q) = S4 fun p q r s => XT p s r q*G p q r s := by rw [w34, w23, w34]
  have e3 : S4 (fun p q r s => A2 q p s r*G p q r s) = S4 fun p q r s => A2 p q r s*G p q r s := by rw [w12, w34]; /-> ⊢ (S4 fun p q r s => A2 p q r s * G q p s r) = S4 fun p q r s => A2 p q r s * G p q r s -/ exact c4 fun _ _ _ _ => by rw [gx]
  have e4 : A0 = S2 (fun p q => 4*XQ p q p q-2*XQ p q q p+S2 (fun r s => XS p q r s*XV p q*XV r s)+2*dl p q*XH p q)+5*Xt := rfl
  have fin : ∀ x : ℝ, x = 0 → 0 ≤ x := fun _ h => h.ge
  have Z : 0 ≤ S4 (fun p q r s => dl q s*(XQ p q r s*(4*dl p r-2*g p r)+(XS p q r s+3/2*XT p q r s)*g p r+XN p r*G p q r s))
      +S4 (fun p q r s => dl q r*(XQ p q r s*(g p s-2*dl p s)))+S4 (fun p q r s => dl p r*(-2*XQ p q r s*g q s))+S4 (fun p q r s => dl p s*(XQ p q r s*g q r))
      +S4 (fun p q r s => -XS p q r s*XV p q*g r s)+S4 (fun p q r s => XS p q r s*(XV p q*XV r s-XV r s*g p q))+1/2*S4 (fun p q r s => W p q r s*G p q r s) := by
    have z : ∀ {f g}, S4 f = S4 g → 0 ≤ S4 fun p q r s => f p q r s+ -1*g p q r s := fun h => by rw [← a4, ← m4, h]; /-> h : S4 f✝ = S4 g✝  ⊢ 0 ≤ S4 g✝ + -1 * S4 g✝ -/ simp
    have := mul_nonneg (by norm_num : (0:ℝ) ≤ 1/2) (p4 D (z e3))
    --> this : 0 ≤ 1 / 2 * S4 fun p q r s => (W p q r s - A2 p q r s - A2 q p s r) * G p q r s + (A2 q p s r * G p q r s + -1 * (A2 p q r s * G p q r s))
    simp only [m4, a4] at this ⊢
    --> this : 0 ≤ S4 fun p q r s => 1 / 2 * (… + …)
    --> ⊢ 0 ≤ S4 fun p q r s => … + … + dl p r * (-2 * XQ p q r s * g q s) + dl p s * (XQ p q r s * g q r) + -XS p q r s * XV p q * g r s + … + 1 / 2 * (W p q r s * G p q r s)
    exact n4 (p4 (p4 (p4 this Q) (p4 S T)) (p4 (z e1.symm) (z e2))) fun p q r s => by simp only [A2]; ring
  linarith [mul_le_mul_of_nonneg_left Tr ht]
end My
end
end

-- Module Dra
section
noncomputable section
namespace My
open QM Real Finset
open scoped ContDiff
variable {N : ℕ} {ψ Φ : Config N → ℝ}
def Jd (S : Particles N) (E : ℝ) (Φ ψ : Config N → ℝ) (x : Config N) : ℝ :=
  Φ x*(∑ i, gradSqOf i ψ x/2+(S.potential x-E)*ψ x^2)+∑ i, ∑ k, pd (unitOf i k) Φ x*ψ x*pd (unitOf i k) ψ x/2
lemma Jd_int {S : Particles N} (hV : Weight S.potential) (E) (h : Tempered Φ) (hψ : Test ψ) : Integrable (Jd S E Φ ψ) := by
  unfold Jd; /-> ⊢ Integrable (fun x => Φ x * (∑ i, gradSqOf i ψ x / 2 + (S.potential x - E) * ψ x ^ 2) + ∑ i, ∑ k, pd (unitOf i k) Φ x * ψ x * pd (unitOf i k) ψ x / 2) volume -/ fun_prop
lemma station {S : Particles N} {up} (hS : Regular S) (hm : ∀ i, S.mass i = 1) (hA : S.Allowed = Pauli up) (sm : ContDiff ℝ ∞ Φ) (T : Tempered Φ)
    (sy : ∀ (σ : Equiv.Perm (Fin N)) x, Φ (x ∘ σ) = Φ x) (B : ∃ B, ∀ x, Φ x ≤ B) (D : ∃ D, ∀ x i k, |pd (unitOf i k) Φ x| ≤ D) {η : ℝ} (hη : 0<η) :
    ∀ᶠ ψ in nearGround S, ∫ x, Jd S S.groundEnergy Φ ψ x ≤ η := by
  obtain ⟨B, hB⟩ := B
  --> B : ℝ;  hB : ∀ (x : Config N), Φ x ≤ B
  obtain ⟨D, hD⟩ := D
  --> D : ℝ;  hD : ∀ (x : Config N) (i : Fin N) (k : Fin 3), |pd (unitOf i k) Φ x| ≤ D
  obtain ⟨δ, d0, d1⟩ := exists_pos_mul_lt (half_pos hη) (N*3)
  --> δ : ℝ;  d0 : 0 < δ;  d1 : ↑N * 3 * δ < η / 2
  obtain ⟨C, hC⟩ := exists_gt (max 0 (B+D^2/δ))
  --> C : ℝ;  hC : max 0 (B + D ^ 2 / δ) < C
  rw [max_lt_iff] at hC
  --> hC : 0 < C ∧ B + D ^ 2 / δ < C
  have p : ∀ x, 0 < C-Φ x := fun x => by linarith [hB x, show 0 ≤ D^2/δ by positivity]
  obtain ⟨ε, e0, e1⟩ := exists_pos_mul_lt (half_pos hη) C
  --> ε : ℝ;  e0 : 0 < ε;  e1 : C * ε < η / 2
  refine eventually_nearGround.2 ⟨ε, e0, fun ψ h e => ?_⟩
  --> ψ : (Fin N → Space) → ℝ;  h : S.IsState ψ;  e : S.energy ψ ≤ S.groundEnergy + ε
  have t : Test ψ := ⟨h.1, h.2.1⟩
  have s : ContDiff ℝ ∞ fun x => √(C-Φ x) := (contDiff_const.sub sm).sqrt fun x => (p x).ne'
  have t' : Test fun x => √(C-Φ x)*ψ x := ⟨s.mul h.1, h.2.1.mul_left⟩
  have hV := hS.weight
  --> hV : Weight S.potential
  have A := hS.le_groundEnergy_iff.1 le_rfl _ t' (by
    --> ⊢ S.Allowed fun x => √(C - Φ x) * ψ x
    have := h.2.2.1
    --> this : S.Allowed ψ
    rw [hA] at this ⊢
    --> this : Pauli up ψ  ⊢ Pauli up fun x => √(C - Φ x) * ψ x
    intro i j a b x; simp only [sy, this i j a b x]; /-> i j : Fin N;  a : i ≠ j;  b : ↑i < up ↔ ↑j < up;  x : Fin N → Space  ⊢ √(C - Φ x) * -ψ x = -(√(C - Φ x) * ψ x) -/ ring)
  --> A : S.groundEnergy * ∫ (x : Fin N → Space), (√(C - Φ x) * ψ x) ^ 2 ≤ S.energy fun x => √(C - Φ x) * ψ x
  set E := S.groundEnergy
  --> ⊢ ∫ (x : Config N), Jd S E Φ ψ x ≤ η
  have I : ∀ ψ, Test ψ → Integrable fun x => kinetic S.mass ψ x+S.potential x*ψ x^2 := by intros; /-> a✝ : Test ψ✝  ⊢ Integrable (fun x => kinetic S.mass ψ✝ x + S.potential x * ψ✝ x ^ 2) volume -/ fun_prop
  have J := Jd_int hV E T t
  --> J : Integrable (Jd S E Φ ψ) volume
  have I1 := I _ t
  --> I1 : Integrable (fun x => kinetic S.mass ψ x + S.potential x * ψ x ^ 2) volume
  have I2 := I _ t'
  --> I2 : Integrable (fun x => kinetic S.mass (fun x => √(C - Φ x) * ψ x) x + S.potential x * (√(C - Φ x) * ψ x) ^ 2) volume
  have I3 : Integrable fun x => (√(C-Φ x)*ψ x)^2 := (t'.trial.memLp).integrable_sq
  have I4 : Integrable fun x => ψ x^2 := by fun_prop
  have := integral_mono (J.fun_add I2) (((I1.const_mul C).fun_add (I3.const_mul E)).fun_add (I4.const_mul (N*3*δ-C*E))) (fun x => by
    --> x : Config N
    --> ⊢ Jd S E Φ ψ x + (kinetic S.mass (fun x => √(C - Φ x) * ψ x) x + S.potential x * (√(C - Φ x) * ψ x) ^ 2) ≤ C * (kinetic S.mass ψ x + S.potential x * ψ x ^ 2) + E * (√(C - Φ x) * ψ x) ^ 2 + (↑N * 3 * δ - C * E) * ψ x ^ 2
    have q := sq_sqrt (p x).le
    --> q : √(C - Φ x) ^ 2 = C - Φ x
    have q0 := sqrt_pos.2 (p x)
    --> q0 : 0 < √(C - Φ x)
    have k : ∀ i k, pd (unitOf i k) (fun x => √(C-Φ x)*ψ x) x^2/2+pd (unitOf i k) Φ x*ψ x*pd (unitOf i k) ψ x/2 ≤ (C-Φ x)*(pd (unitOf i k) ψ x^2/2)+δ*ψ x^2 := fun i k => by
      --> i : Fin N;  k : Fin 3
      --> ⊢ pd (unitOf i k) (fun x => √(C - Φ x) * ψ x) x ^ 2 / 2 + pd (unitOf i k) Φ x * ψ x * pd (unitOf i k) ψ x / 2 ≤ (C - Φ x) * (pd (unitOf i k) ψ x ^ 2 / 2) + δ * ψ x ^ 2
      have d := sm.differentiable (by simp) x
      --> d : DifferentiableAt ℝ Φ x
      rw [pd_mul (s.differentiable (by simp) x) (by fun_prop), pd_comp (p := fun t => √(C-t)) (((hasDerivAt_id' _).const_sub C).sqrt (p x).ne') d]
      --> ⊢ (-1 / (2 * √(C - Φ x)) * pd (unitOf i k) Φ x * ψ x + √(C - Φ x) * pd (unitOf i k) ψ x) ^ 2 / 2 + … ≤ …
      have b : (pd (unitOf i k) Φ x/√(C-Φ x))^2 ≤ δ := by
        rw [div_pow, q, div_le_comm₀ (p x) d0]
        --> ⊢ pd (unitOf i k) Φ x ^ 2 / δ ≤ C - Φ x
        have : pd (unitOf i k) Φ x^2/δ ≤ D^2/δ := by rw [← sq_abs]; gcongr; /-> ⊢ |pd (unitOf i k) Φ x| ≤ D -/ apply hD
        linarith [hB x]
      generalize √(C-Φ x) = w at *
      --> w : ℝ;  q : w ^ 2 = C - Φ x;  q0 : 0 < w;  b : (pd (unitOf i k) Φ x / w) ^ 2 ≤ δ
      --> ⊢ (-1 / (2 * w) * pd (unitOf i k) Φ x * ψ x + w * pd (unitOf i k) ψ x) ^ 2 / 2 + … ≤ …
      rw [← q]
      --> ⊢ … ≤ w ^ 2 * (pd (unitOf i k) ψ x ^ 2 / 2) + δ * ψ x ^ 2
      obtain ⟨g, hg⟩ : ∃ g, pd (unitOf i k) Φ x = g*w := ⟨_, (div_mul_cancel₀ _ q0.ne').symm⟩
      rw [hg] at b ⊢
      --> b : (g * w / w) ^ 2 ≤ δ
      --> ⊢ (-1 / (2 * w) * (g * w) * ψ x + w * pd (unitOf i k) ψ x) ^ 2 / 2 + g * w * ψ x * pd (unitOf i k) ψ x / 2 ≤ …
      rw [mul_div_cancel_right₀ _ q0.ne'] at b
      --> b : g ^ 2 ≤ δ
      rw [show -1/(2*w)*(g*w) = -g/2 by field_simp]
      --> ⊢ (-g / 2 * ψ x + w * pd (unitOf i k) ψ x) ^ 2 / 2 + … ≤ …
      nlinarith [mul_le_mul_of_nonneg_right b (sq_nonneg (ψ x)), sq_nonneg (g*ψ x)]
    have := sum_le_sum (s := univ) fun i _ => sum_le_sum (s := univ) fun l _ => k i l
    --> this : ∑ i, ∑ i_1, (pd (unitOf i i_1) (fun x => √(C - Φ x) * ψ x) x ^ 2 / 2 + pd (unitOf i i_1) Φ x * ψ x * pd (unitOf i i_1) ψ x / 2) ≤ ∑ i, ∑ i_1, ((C - Φ x) * (pd (unitOf i i_1) ψ x ^ 2 / 2) + δ * ψ x ^ 2)
    simp only [sum_add_distrib, ← mul_sum, sum_const, card_univ, Fintype.card_fin, nsmul_eq_mul] at this
    --> this : ∑ x_1, ∑ x_2, pd (unitOf x_1 x_2) (fun x => √(C - Φ x) * ψ x) x ^ 2 / 2 + ∑ x_1, ∑ x_2, pd (unitOf x_1 x_2) Φ x * ψ x * pd (unitOf x_1 x_2) ψ x / 2 ≤ (C - Φ x) * ∑ i, ∑ i_1, pd (unitOf i i_1) ψ x ^ 2 / 2 + δ * (↑3 * (↑N * ψ x ^ 2))
    simp only [Jd, kinetic_eq, hm, mul_one, gradSqOf, sum_div, mul_pow, q]
    --> ⊢ Φ x * (∑ i, ∑ i_1, pd (unitOf i i_1) ψ x ^ 2 / 2 + (S.potential x - E) * ψ x ^ 2) + ∑ i, ∑ k, pd (unitOf i k) Φ x * ψ x * pd (unitOf i k) ψ x / 2 + (∑ i, ∑ i_1, pd (unitOf i i_1) (fun x => √(C - Φ x) * ψ x) x ^ 2 / 2 + S.potential x * ((C - Φ x) * ψ x ^ 2)) ≤ C * (∑ i, ∑ i_1, pd (unitOf i i_1) ψ x ^ 2 / 2 + S.potential x * ψ x ^ 2) + E * ((C - Φ x) * ψ x ^ 2) + (↑N * 3 * δ - C * E) * ψ x ^ 2
    push_cast at this; /-> this : … ≤ … + δ * (3 * (↑N * ψ x ^ 2)) -/ linarith)
  --> this : ∫ (x : Config N), Jd S E Φ ψ x + (kinetic S.mass (fun x => √(C - Φ x) * ψ x) x + S.potential x * (√(C - Φ x) * ψ x) ^ 2) ≤ ∫ (x : Config N), C * (kinetic S.mass ψ x + S.potential x * ψ x ^ 2) + E * (√(C - Φ x) * ψ x) ^ 2 + (↑N * 3 * δ - C * E) * ψ x ^ 2
  rw [integral_add J I2, integral_add ((I1.const_mul C).fun_add (I3.const_mul E)) (I4.const_mul _), integral_add (I1.const_mul C) (I3.const_mul E)] at this
  --> this : (∫ (a : Config N), Jd S E Φ ψ a) + ∫ (a : Config N), kinetic S.mass (fun x => √(C - Φ x) * ψ x) a + S.potential a * (√(C - Φ a) * ψ a) ^ 2 ≤ ∫ (a : Fin N → Space), C * (kinetic S.mass ψ a + S.potential a * ψ a ^ 2) ∂volume + ∫ (a : Fin N → Space), E * (√(C - Φ a) * ψ a) ^ 2 ∂volume + ∫ (a : Fin N → Space), (↑N * 3 * δ - C * E) * ψ a ^ 2 ∂volume
  simp only [integral_const_mul, h.2.2.2] at this
  --> this : … ≤ C * ∫ (a : Fin N → Space), kinetic S.mass ψ a + S.potential a * ψ a ^ 2 ∂volume + E * ∫ (a : Fin N → Space), (√(C - Φ a) * ψ a) ^ 2 ∂volume + (↑N * 3 * δ - C * E) * 1
  unfold Particles.energy at A e
  --> e : ∫ (x : Fin N → Space), kinetic S.mass ψ x + S.potential x * ψ x ^ 2 ≤ E + ε
  --> A : … ≤ ∫ (x : Fin N → Space), kinetic S.mass (fun x => √(C - Φ x) * ψ x) x + S.potential x * (fun x => √(C - Φ x) * ψ x) x ^ 2
  nlinarith [mul_le_mul_of_nonneg_left e hC.1.le]

section
variable {A B : Type*} [NormedAddCommGroup A] [NormedSpace ℝ A] [NormedAddCommGroup B] [NormedSpace ℝ B]
lemma pd_sl (s : Slice A B) {f : B → ℝ} (h : Differentiable ℝ f) (x v y) : pd v (fun y => f (s.put x y)) y = pd (s.embed v) f (s.put x y) :=
  pd_of_hasFDerivAt ((h _).hasFDerivAt.comp y ((s.embed.hasFDerivAt.comp y (hasFDerivAt_sub_const _)).const_add x))
lemma pd_dir_add (f : A → ℝ) (v w x) : pd (v+w) f x = pd v f x+pd w f x := by simp [pd]
lemma pd_dir_sub (f : A → ℝ) (v w x) : pd (v-w) f x = pd v f x-pd w f x := by simp [pd]
variable [MeasureSpace A] [BorelSpace A] [FiniteDimensional ℝ A] [(volume : Measure A).IsAddHaarMeasure]
  [MeasureSpace B] [BorelSpace B] [FiniteDimensional ℝ B] [(volume : Measure B).IsAddHaarMeasure]
lemma sl_nonneg (s : Slice A B) {G : B → ℝ} (hG : Integrable G) (h : ∀ x, 0 ≤ ∫ y, G (s.put x y)) : 0 ≤ ∫ x, G x := by
  rw [← (s.fubini hG).2]; /-> ⊢ 0 ≤ ∫ (x : B), ∫ (y : A), G (s.put x y) ∂s.rest -/ exact integral_nonneg h
end
variable {F : Space → ℝ} {i j : Fin N}
lemma pd_rel (h : Differentiable ℝ F) (v x : Config N) : pd v (fun x => F (x i-x j)) x = pd (v i-v j) F (x i-x j) :=
  pd_of_hasFDerivAt (HasFDerivAt.comp (g := F) x (h _).hasFDerivAt ((hasFDerivAt_apply (𝕜 := ℝ) i x).fun_sub (hasFDerivAt_apply j x)))
lemma pd_rel' (h : Differentiable ℝ F) (l k) (x : Config N) : pd (unitOf l k) (fun x => F (x i-x j)) x =
    (if i = l then pd (unit k) F (x i-x j) else 0)-(if j = l then pd (unit k) F (x i-x j) else 0) := by
  rw [pd_rel h, pd_dir_sub]; simp only [unitOf, Pi.single_apply]; /-> ⊢ pd (if i = l then unit k else 0) F (x i - x j) - pd (if j = l then unit k else 0) F (x i - x j) = … -/ split_ifs <;> simp [pd]
def e1 (k : Fin N) (ψ : Config N → ℝ) (x : Config N) := gradSqOf k ψ x/2+vn (x k)*ψ x^2
def OneB (e : ℝ) := ∀ u, Test u → 0 ≤ ∫ x, (gradSq u x/2+vn x*u x^2-e*u x^2)
def TwoB (e : ℝ) := ∀ u : Config 2 → ℝ, Test u → Pauli 2 u → 0 ≤ ∫ x, (e1 0 u x+e1 1 u x-e*u x^2)
def Pos (G : Config N → ℝ) := Integrable G ∧ 0 ≤ ∫ x, G x
lemma Pos.add {G H : Config N → ℝ} (a : Pos G) (b : Pos H) : Pos fun x => G x+H x :=
  ⟨a.1.add b.1, by rw [integral_add a.1 b.1]; /-> ⊢ 0 ≤ (∫ (a : Config N), G a) + ∫ (a : Config N), H a -/ exact add_nonneg a.2 b.2⟩
lemma Pos.sl {A : Type*} [NormedAddCommGroup A] [NormedSpace ℝ A] [MeasureSpace A] [BorelSpace A] [FiniteDimensional ℝ A] [(volume : Measure A).IsAddHaarMeasure]
  (s : Slice A (Config N)) {G : Config N → ℝ} (hG : Integrable G) (h : ∀ x, 0 ≤ ∫ y, G (s.put x y)) : Pos G := ⟨hG, sl_nonneg s hG h⟩
lemma rest1 {e k} (h : OneB e) (t : Test ψ) (T : Tempered F) (p : ∀ x, 0 ≤ F x) (a : i ≠ k) (b : j ≠ k) :
    Pos fun x => F (x i-x j)*(e1 k ψ x-e*ψ x^2) := by
  refine .sl (.one k) (by unfold e1 vn; fun_prop) fun x => ?_
  --> x : Config N
  --> ⊢ 0 ≤ ∫ (y : Space), F ((Slice.one k).put x y i - (Slice.one k).put x y j) * (e1 k ψ ((Slice.one k).put x y) - e * ψ ((Slice.one k).put x y) ^ 2)
  have := mul_nonneg (p (x i-x j)) (h _ ((Slice.one k).test t x))
  --> this : 0 ≤ F (x i - x j) * ∫ (x_1 : Space), gradSq (fun y => ψ ((Slice.one k).put x y)) x_1 / 2 + vn x_1 * ψ ((Slice.one k).put x x_1) ^ 2 - e * ψ ((Slice.one k).put x x_1) ^ 2
  simp only [gradSq, pd_sl _ t.differentiable, ← integral_const_mul] at this
  --> this : 0 ≤ ∫ (a : Space), F (x i - x j) * ((∑ x_1, pd ((Slice.one k).embed (unit x_1)) ψ ((Slice.one k).put x a) ^ 2) / 2 + vn a * ψ ((Slice.one k).put x a) ^ 2 - e * ψ ((Slice.one k).put x a) ^ 2)
  simpa [e1, gradSqOf, a, b] using this
lemma rest2 {e up} {k l : Fin N} (h : TwoB e) (t : Test ψ) (P : Pauli up ψ) (T : Tempered F) (p : ∀ x, 0 ≤ F x) (a : i ≠ k) (b : j ≠ k) (c : i ≠ l) (d : j ≠ l) (n : k ≠ l) (s : k.val<up ↔ l.val<up) :
    Pos fun x => F (x i-x j)*(e1 k ψ x+e1 l ψ x-e*ψ x^2) := by
  have I := Slice.injective_pair n
  --> I : Function.Injective ![k, l]
  refine .sl (.several _ I) (by unfold e1 vn; fun_prop) fun x => ?_
  --> x : Config N
  --> ⊢ 0 ≤ ∫ (y : Config (Nat.succ 0).succ), F ((Slice.several ![k, l] I).put x y i - (Slice.several ![k, l] I).put x y j) * (e1 k ψ ((Slice.several ![k, l] I).put x y) + e1 l ψ ((Slice.several ![k, l] I).put x y) - e * ψ ((Slice.several ![k, l] I).put x y) ^ 2)
  have := mul_nonneg (p (x i-x j)) (h _ ((Slice.several _ I).test t x) (Slice.several_pauli I P x (by simp [Fin.forall_fin_two, s])))
  --> this : 0 ≤ F (x i - x j) * ∫ (x_1 : Config 2), e1 0 (fun y => ψ ((Slice.several ![k, l] I).put x y)) x_1 + e1 1 (fun y => ψ ((Slice.several ![k, l] I).put x y)) x_1 - e * ψ ((Slice.several ![k, l] I).put x x_1) ^ 2
  simp only [e1, gradSqOf, pd_sl _ t.differentiable, ← integral_const_mul] at this
  --> this : 0 ≤ ∫ (a : Config 2), F (x i - x j) * ((∑ x_1, pd ((Slice.several ![k, l] I).embed (unitOf 0 x_1)) ψ ((Slice.several ![k, l] I).put x a) ^ 2) / 2 + vn (a 0) * ψ ((Slice.several ![k, l] I).put x a) ^ 2 + ((∑ x_1, pd ((Slice.several ![k, l] I).embed (unitOf 1 x_1)) ψ ((Slice.several ![k, l] I).put x a) ^ 2) / 2 + vn (a 1) * ψ ((Slice.several ![k, l] I).put x a) ^ 2) - e * ψ ((Slice.several ![k, l] I).put x a) ^ 2)
  have q : ∀ i y, i ≠ k → i ≠ l → (Slice.several _ I).put x y i = x i := fun i y a b => by simp [Slice.put, Slice.several, Slice.one, a, b]
  --> q : ∀ (i : Fin N) (y : Config (Nat.succ 0).succ), i ≠ k → i ≠ l → (Slice.several ![k, l] I).put x y i = x i
  have q0 : ∀ y, (Slice.several _ I).put x y k = y 0 := fun y => Slice.several_put I x y 0
  --> q0 : ∀ (y : Config (Nat.succ 0).succ), (Slice.several ![k, l] I).put x y k = y 0
  have q1 : ∀ y, (Slice.several _ I).put x y l = y 1 := fun y => Slice.several_put I x y 1
  --> q1 : ∀ (y : Config (Nat.succ 0).succ), (Slice.several ![k, l] I).put x y l = y 1
  simpa [e1, gradSqOf, q _ _ a c, q _ _ b d, q0, q1] using this
def mid (h : i ≠ j) : Slice Space (Config N) :=
  ⟨(Slice.one i).embed+(Slice.one j).embed, (1/2:ℝ) • ((Slice.one i).get+(Slice.one j).get), fun y => by simp [Slice.one, h, h.symm]; /-> ⊢ 2⁻¹ • y + 2⁻¹ • y = y -/ module⟩
lemma cmass {G : Space → ℝ} (n : i ≠ j) (t : Test ψ) (T : Tempered F) (p : ∀ x, 0 ≤ F x) (hG : Continuous G)
    (h : ∀ d : Space, ∃ K, CM (fun x => K+vn (x+(1/2:ℝ) • d)+vn (x-(1/2:ℝ) • d)) ∧ F d*K ≤ G d) :
    Pos fun x => F (x i-x j)*((∑ k, (pd (unitOf i k) ψ x+pd (unitOf j k) ψ x)^2)/4+(vn (x i)+vn (x j))*ψ x^2)+G (x i-x j)*ψ x^2 := by
  refine .sl (mid n) (Integrable.fun_add (by unfold vn; fun_prop) (Test.integrable_mul (by fun_prop) (by fun_prop))) fun x => ?_
  --> x : Config N
  --> ⊢ 0 ≤ ∫ (y : Space), F ((mid n).put x y i - (mid n).put x y j) * ((∑ k, (pd (unitOf i k) ψ ((mid n).put x y) + pd (unitOf j k) ψ ((mid n).put x y)) ^ 2) / 4 + (vn ((mid n).put x y i) + vn ((mid n).put x y j)) * ψ ((mid n).put x y) ^ 2) + G ((mid n).put x y i - (mid n).put x y j) * ψ ((mid n).put x y) ^ 2
  obtain ⟨K, a, b⟩ := h (x i-x j)
  --> K : ℝ;  a : CM fun x_1 => K + vn (x_1 + (1 / 2) • (x i - x j)) + vn (x_1 - (1 / 2) • (x i - x j))
  --> b : F (x i - x j) * K ≤ G (x i - x j)
  have q0 : ∀ y, (mid n).put x y i = y+(1/2:ℝ) • (x i-x j) := fun y => by simp [Slice.put, mid, Slice.one, n]; /-> y : Space  ⊢ x i + (y - (2⁻¹ • x i + 2⁻¹ • x j)) = y + 2⁻¹ • (x i - x j) -/ module
  have q1 : ∀ y, (mid n).put x y j = y-(1/2:ℝ) • (x i-x j) := fun y => by simp [Slice.put, mid, Slice.one, n.symm]; /-> y : Space  ⊢ x j + (y - (2⁻¹ • x i + 2⁻¹ • x j)) = y - 2⁻¹ • (x i - x j) -/ module
  have q : ∀ y, (mid n).put x y i-(mid n).put x y j = x i-x j := fun y => by rw [q0, q1]; /-> y : Space  ⊢ y + (1 / 2) • (x i - x j) - (y - (1 / 2) • (x i - x j)) = x i - x j -/ module
  have g : ∀ y, ∑ k, (pd (unitOf i k) ψ ((mid n).put x y)+pd (unitOf j k) ψ ((mid n).put x y))^2 = gradSq (fun y => ψ ((mid n).put x y)) y := fun y => by
    --> y : Space  ⊢ ∑ k, … = gradSq (fun y => ψ ((mid n).put x y)) y
    simp only [gradSq, pd_sl _ t.differentiable, ← pd_dir_add]; /-> ⊢ ∑ x_1, pd (unitOf i x_1 + unitOf j x_1) ψ ((mid n).put x y) ^ 2 = ∑ x_1, pd ((mid n).embed (unit x_1)) ψ ((mid n).put x y) ^ 2 -/ rfl
  have tu := (mid n).test t x
  --> tu : Test fun y => ψ ((mid n).put x y)
  simp only [q, g]; simp only [q0, q1]
  --> ⊢ 0 ≤ ∫ (y : Space), F (x i - x j) * (gradSq (fun y => ψ ((mid n).put x y)) y / 4 + (vn (y + (1 / 2) • (x i - x j)) + vn (y - (1 / 2) • (x i - x j))) * ψ ((mid n).put x y) ^ 2) + G (x i - x j) * ψ ((mid n).put x y) ^ 2
  obtain ⟨u, hu⟩ : ∃ u : Space → ℝ, ∀ y, ψ ((mid n).put x y) = u y := ⟨_, fun _ => rfl⟩
  simp only [hu] at tu ⊢
  --> tu : Test fun y => u y
  --> ⊢ 0 ≤ ∫ (y : Space), F (x i - x j) * (gradSq (fun y => u y) y / 4 + … * u y ^ 2) + G (x i - x j) * u y ^ 2
  refine (mul_nonneg (p (x i-x j)) (a u tu.trial)).trans ?_
  --> ⊢ F (x i - x j) * ∫ (x_1 : Space), gradSq u x_1 / 4 + (fun x_2 => K + vn (x_2 + (1 / 2) • (x i - x j)) + vn (x_2 - (1 / 2) • (x i - x j))) x_1 * u x_1 ^ 2 ≤ …
  rw [← integral_const_mul]
  --> ⊢ ∫ (a : Space), F (x i - x j) * (gradSq u a / 4 + (fun x_1 => K + vn (x_1 + (1 / 2) • (x i - x j)) + vn (x_1 - (1 / 2) • (x i - x j))) a * u a ^ 2) ≤ …
  generalize (1/2:ℝ) • (x i-x j) = d
  --> d : Space
  --> ⊢ ∫ (a : Space), F (x i - x j) * (gradSq u a / 4 + (fun x => K + vn (x + d) + vn (x - d)) a * u a ^ 2) ≤ ∫ (y : Space), F (x i - x j) * (gradSq (fun y => u y) y / 4 + (vn (y + d) + vn (y - d)) * u y ^ 2) + G (x i - x j) * u y ^ 2
  refine integral_mono ?_ ?_ fun y => ?_
  --> ⊢ Integrable (fun a => …) volume
  · simp only [vn, addsub, sub_sub]; /-> ⊢ Integrable (fun a => F (x i - x j) * (gradSq u a / 4 + (K + -(7 / ‖a - (X0 - d)‖ + 2 / ‖a - (X1 - d)‖ + 1 / ‖a - (X2 - d)‖ + 1 / ‖a - (X3 - d)‖) + -(7 / ‖a - (d + X0)‖ + 2 / ‖a - (d + X1)‖ + 1 / ‖a - (d + X2)‖ + 1 / ‖a - (d + X3)‖)) * u a ^ 2)) volume -/ fun_prop
  --> ⊢ Integrable (fun y => …) volume
  · simp only [vn, addsub, sub_sub]; /-> ⊢ Integrable (fun y => F (x i - x j) * (gradSq (fun y => u y) y / 4 + (-(7 / ‖y - (X0 - d)‖ + 2 / ‖y - (X1 - d)‖ + 1 / ‖y - (X2 - d)‖ + 1 / ‖y - (X3 - d)‖) + -(7 / ‖y - (d + X0)‖ + 2 / ‖y - (d + X1)‖ + 1 / ‖y - (d + X2)‖ + 1 / ‖y - (d + X3)‖)) * u y ^ 2) + G (x i - x j) * u y ^ 2) volume -/ fun_prop
  --> y : Space  ⊢ F (x i - x j) * (gradSq u y / 4 + … y * u y ^ 2) ≤ …
  · nlinarith [mul_le_mul_of_nonneg_right b (sq_nonneg (u y))]
@[fun_prop] lemma cont_pd {f : Space → ℝ} (h : ContDiff ℝ ∞ f) (v) : Continuous (pd v f) :=
  (h.continuous_fderiv (by simp)).clm_apply continuous_const
lemma relp {X : Space → ℝ} (n : i ≠ j) (t : Test ψ) (s : ContDiff ℝ ∞ X) (k) :
    Pos fun x => X (x i-x j)*(ψ x*(pd (unitOf i k) ψ x-pd (unitOf j k) ψ x))+pd (unit k) X (x i-x j)*ψ x^2 := by
  have c := s.continuous
  --> c : Continuous X
  have c' := cont_pd s (unit k)
  --> c' : Continuous (pd (unit k) X)
  have A : Integrable fun x : Config N => X (x i-x j)*(ψ x*(pd (unitOf i k) ψ x-pd (unitOf j k) ψ x)) := Test.integrable_mul (Test.mul_smooth t (Test.smooth (by fun_prop))) (by fun_prop)
  have B : Integrable fun x : Config N => pd (unit k) X (x i-x j)*ψ x^2 := Test.integrable_mul (by fun_prop) (by fun_prop)
  refine ⟨A.add B, ?_⟩
  --> ⊢ 0 ≤ ∫ (x : Config N), (fun x => …) x
  have s1 : ContDiff ℝ 1 X := s.of_le (by simp)
  have := Test.by_parts (g := fun x => ψ x^2) (f := fun x => X (x i-x j)/2) (by fun_prop) (by fun_prop) (unitOf i k-unitOf j k)
  --> this : ∫ (x : Config N), X (x i - x j) / 2 * pd (unitOf i k - unitOf j k) (fun x => ψ x ^ 2) x = -∫ (x : Config N), pd (unitOf i k - unitOf j k) (fun x => X (x i - x j) / 2) x * ψ x ^ 2
  rw [integral_add A B]
  --> ⊢ 0 ≤ (∫ (a : Config N), X (a i - a j) * (ψ a * (pd (unitOf i k) ψ a - pd (unitOf j k) ψ a))) + ∫ (a : Config N), pd (unit k) X (a i - a j) * ψ a ^ 2
  apply ge_of_eq
  --> ⊢ (∫ (a : Config N), X (a i - a j) * (ψ a * (pd (unitOf i k) ψ a - pd (unitOf j k) ψ a))) + ∫ (a : Config N), pd (unit k) X (a i - a j) * ψ a ^ 2 = 0
  rw [add_eq_zero_iff_eq_neg]
  --> ⊢ ∫ (a : Config N), … = -…
  have d := s.differentiable (by simp)
  --> d : Differentiable ℝ X
  refine Eq.trans ?_ (this.trans (congrArg _ ?_)) <;> refine integral_congr_ae (.of_forall fun x => ?_)
  --> x : Config N
  --> ⊢ (fun a => …) x = (fun x => X (x i - x j) / 2 * pd (unitOf i k - unitOf j k) (fun x => ψ x ^ 2) x) x
  · simp (disch := fun_prop) only [pd_pow, pd_dir_sub]; /-> ⊢ X (x i - x j) * (ψ x * (pd (unitOf i k) ψ x - pd (unitOf j k) ψ x)) = X (x i - x j) / 2 * (↑2 * ψ x ^ (2 - 1) * (pd (unitOf i k) ψ x - pd (unitOf j k) ψ x)) -/ ring
  --> x : Config N
  --> ⊢ (fun x => pd (unitOf i k - unitOf j k) (fun x => X (x i - x j) / 2) x * ψ x ^ 2) x = (fun a => pd (unit k) X (a i - a j) * ψ a ^ 2) x
  · simp (disch := fun_prop) only [pd_div_const, pd_dir_sub, pd_rel' d]; /-> ⊢ (((if True then pd (unit k) X (x i - x j) else 0) - if j = i then pd (unit k) X (x i - x j) else 0) - ((if i = j then pd (unit k) X (x i - x j) else 0) - if True then pd (unit k) X (x i - x j) else 0)) / 2 * ψ x ^ 2 = pd (unit k) X (x i - x j) * ψ x ^ 2 -/ simp [n, n.symm]

abbrev Mol := molecule 5 3 nuclei
lemma pot (x : Config 5) : Mol.potential x = nuclearRepulsion nuclei+∑ i, vn (x i)+∑ i, ∑ j ∈ Iio i, 1/‖x i-x j‖ := by
  have : ∀ y : Space, (nuclei.map fun n => n.1/‖y-n.2‖).sum = -vn y := fun y => by simp [nuclei, vn, X0, X1, X2, X3]; /-> y : Space  ⊢ 7 / ‖y - !₂[35e-3, 12e-3, 1.32]‖ + (2 / ‖y - !₂[-0.393, 0.284, -1.731]‖ + (‖y - !₂[0.423, 0.975, -3.275]‖⁻¹ + ‖y - !₂[0.119, -1.624, -2.505]‖⁻¹)) = 7 / ‖y - !₂[35e-3, 12e-3, 1.32]‖ + 2 / ‖y - !₂[-0.393, 0.284, -1.731]‖ + ‖y - !₂[0.423, 0.975, -3.275]‖⁻¹ + ‖y - !₂[0.119, -1.624, -2.505]‖⁻¹ -/ ring
  simp only [molecule, coulomb, this, sub_neg_eq_add, sum_add_distrib]; /-> ⊢ ∑ x_1, ∑ j < x_1, 1 / ‖x x_1 - x j‖ + ∑ x_1, vn (x x_1) + nuclearRepulsion nuclei = nuclearRepulsion nuclei + ∑ x_1, vn (x x_1) + ∑ x_1, ∑ j < x_1, 1 / ‖x x_1 - x j‖ -/ ring
/-- A weight `F` whose local energy dominates the pair function `g`. -/
def Good (F g : Space → ℝ) (D : ℝ) := ∃ (z : ℝ) (X : Fin 3 → Space → ℝ) (c : Space → ℝ), (∀ k, ContDiff ℝ ∞ (X k)) ∧ Continuous c ∧
  (∀ d, d ≠ 0 → c d ≤ 1/‖d‖) ∧ (∀ k d, X k d = pd (unit k) F d/2-z*F d*d k) ∧
  ∀ d : Space, ∃ K, CM (fun x => K+vn (x+(1/2:ℝ) • d)+vn (x-(1/2:ℝ) • d)) ∧ F d*K ≤ F d*(c d-D-z^2*‖d‖^2)-∑ k, pd (unit k) (X k) d-g d
lemma pairJ {g : Space → ℝ} {a b U E : ℝ} {ψ : Config 5 → ℝ} {i j : Fin 5} (n : j < i) (A : OneB a) (B : TwoB b) (t : Test ψ) (P : Pauli 3 ψ)
    (T : Tempered F) (d : Differentiable ℝ F) (p : ∀ x, 0 ≤ F x) (hg : Continuous g) (h : Good F g (U-a-b)) (hE : E ≤ nuclearRepulsion nuclei+U) :
    ∫ x, g (x i-x j)*ψ x^2 ≤ ∫ x, Jd Mol E (fun x => F (x i-x j)) ψ x := by
  obtain ⟨z, X, c, sX, cc, hc, hX, h⟩ := h
  --> z : ℝ;  X : Fin 3 → Space → ℝ;  c : Space → ℝ;  sX : ∀ (k : Fin 3), ContDiff ℝ ∞ (X k)
  --> cc : Continuous c;  hc : ∀ (d : Space), d ≠ 0 → c d ≤ 1 / ‖d‖
  --> hX : ∀ (k : Fin 3) (d : Space), X k d = pd (unit k) F d / 2 - z * F d * d.ofLp k
  --> h : ∀ (d : Space), ∃ K, (CM fun x => K + vn (x + (1 / 2) • d) + vn (x - (1 / 2) • d)) ∧ F d * K ≤ F d * (c d - (U - a - b) - z ^ 2 * ‖d‖ ^ 2) - ∑ k, pd (unit k) (X k) d - g d
  obtain ⟨k, l, m, a1, a2, a3, a4, a5, a6, a7, a8, pe⟩ : ∃ k l m : Fin 5, i ≠ k ∧ j ≠ k ∧ i ≠ l ∧ j ≠ l ∧ k ≠ l ∧ (k.val<3 ↔ l.val<3) ∧ i ≠ m ∧ j ≠ m ∧ univ.val = ({i,j,k,l,m} : Multiset (Fin 5)) := by
    have : ∀ i j : Fin 5, j < i → ∃ k l : Fin 5, (i ≠ k ∧ j ≠ k ∧ i ≠ l ∧ j ≠ l ∧ k ≠ l ∧ (k.val<3 ↔ l.val<3)) ∧ ∃ m, i ≠ m ∧ j ≠ m ∧ univ.val = ({i,j,k,l,m} : Multiset (Fin 5)) := by decide +kernel
    obtain ⟨k, l, h, m, h'⟩ := this i j n
    --> k l : Fin 5;  h : i ≠ k ∧ j ≠ k ∧ i ≠ l ∧ j ≠ l ∧ k ≠ l ∧ (↑k < 3 ↔ ↑l < 3);  m : Fin 5
    --> h' : i ≠ m ∧ j ≠ m ∧ univ.val = {i, j, k, l, m}
    exact ⟨k, l, m, by simpa only [and_assoc] using And.intro h h'⟩
  have sp : ∀ f : Fin 5 → ℝ, ∑ i, f i = f i+(f j+(f k+(f l+f m))) := fun f => by rw [Finset.sum, pe]; /-> f : Fin 5 → ℝ  ⊢ (Multiset.map (fun i => f i) {i, j, k, l, m}).sum = f i + (f j + (f k + (f l + f m))) -/ simp
  have cF := d.continuous
  --> cF : Continuous F
  have cX := fun k => cont_pd (sX k) (unit k)
  --> cX : ∀ (k : Fin 3), Continuous (pd (unit k) (X k))
  have R := fun k => relp n.ne' t (sX k) k
  --> R : ∀ (k : Fin 3), Pos fun x => X k (x i - x j) * (ψ x * (pd (unitOf i k) ψ x - pd (unitOf j k) ψ x)) + pd (unit k) (X k) (x i - x j) * ψ x ^ 2
  have Q := ((((rest1 A t T p a7 a8).add (rest2 B t P T p a1 a2 a3 a4 a5 a6)).add (cmass n.ne' t T p (by fun_prop) h)).add ((R 0).add (R 1))).add (R 2)
  have I : Integrable fun x : Config 5 => g (x i-x j)*ψ x^2 := Test.integrable_mul (by fun_prop) (by fun_prop)
  have J := Jd_int (regular_molecule 5 3 nuclei).weight E (Φ := fun x => F (x i-x j)) (by fun_prop) t
  --> J : Integrable (Jd (molecule 5 3 nuclei) E (fun x => F (x i - x j)) ψ) volume
  rw [← sub_nonneg, ← integral_sub J I]
  --> ⊢ 0 ≤ ∫ (a : Config 5), Jd (molecule 5 3 nuclei) E (fun x => F (x i - x j)) ψ a - g (a i - a j) * ψ a ^ 2
  refine Q.2.trans (integral_mono_ae Q.1 (J.sub I) ?_)
  filter_upwards [ae_distinct] with x hx
  --> x : Config 5;  hx : ∀ (i j : Fin 5), i ≠ j → x i ≠ x j  ⊢ (long)
  have v : c (x i-x j) ≤ ∑ i, ∑ j ∈ Iio i, 1/‖x i-x j‖ := (hc _ (sub_ne_zero.2 (hx _ _ n.ne'))).trans <|
    (single_le_sum (f := fun j => 1/‖x i-x j‖) (fun _ _ => by positivity) (mem_Iio.2 n)).trans
    (single_le_sum (f := fun i => ∑ j ∈ Iio i, 1/‖x i-x j‖) (fun _ _ => by positivity) (mem_univ i))
  simp only [Jd]; rw [pot]
  generalize ∑ i, ∑ j ∈ Iio i, 1/‖x i-x j‖ = V at *
  --> V : ℝ;  v : c (x i - x j) ≤ V  ⊢ (long)
  have p := p (x i-x j)
  --> p : 0 ≤ F (x i - x j)  ⊢ (long)
  have v := mul_le_mul_of_nonneg_left (add_le_add v hE) (mul_nonneg p (sq_nonneg (ψ x)))
  --> v : F (x i - x j) * ψ x ^ 2 * (c (x i - x j) + E) ≤ F (x i - x j) * ψ x ^ 2 * (V + (nuclearRepulsion nuclei + U))
  --> ⊢ (long)
  have s : 0 ≤ F (x i-x j)*∑ k, ((pd (unitOf i k) ψ x-pd (unitOf j k) ψ x)/2+z*(x i-x j) k*ψ x)^2 := by positivity
  simp only [pd_rel' d, sp, a1, a2, a3, a4, a7, a8, n.ne, n.ne', if_true, if_false, e1, gradSqOf, hX, nsq, Fin.sum_univ_three] at s ⊢
  --> s : 0 ≤ F (x i - x j) * (((pd (unitOf i 0) ψ x - pd (unitOf j 0) ψ x) / 2 + z * (x i - x j).ofLp 0 * ψ x) ^ 2 + ((pd (unitOf i 1) ψ x - pd (unitOf j 1) ψ x) / 2 + z * (x i - x j).ofLp 1 * ψ x) ^ 2 + ((pd (unitOf i 2) ψ x - pd (unitOf j 2) ψ x) / 2 + z * (x i - x j).ofLp 2 * ψ x) ^ 2)
  --> ⊢ (long)
  linarith
def PS (F : Space → ℝ) (x : Config 5) := ∑ i, ∑ j ∈ Iio i, F (x i-x j)
lemma drach {g : Space → ℝ} {a b U η : ℝ} (A : OneB a) (B : TwoB b) (T : Trial F) (s : ContDiff ℝ ∞ F) (p : ∀ x, 0 ≤ F x) (ev : ∀ x y, F (x-y) = F (y-x))
    (hg : Continuous g) (h : Good F g (U-a-b)) (hE : Mol.groundEnergy < nuclearRepulsion nuclei+U) (hη : 0<η) :
    ∀ᶠ ψ in nearGround Mol, ∫ x, PS g x*ψ x^2 ≤ η := by
  have d := s.differentiable (by simp)
  --> d : Differentiable ℝ F
  have T' := T.tempered
  --> T' : Tempered F
  obtain ⟨C, hC⟩ := T.decay 0
  --> C : ℝ;  hC : ∀ (x : Space), (1 + ‖x‖) ^ 0 * |F x| ≤ C ∧ (1 + ‖x‖) ^ 0 * ‖fderiv ℝ F x‖ ≤ C
  simp only [pow_zero, one_mul] at hC
  --> hC : ∀ (x : Space), |F x| ≤ C ∧ ‖fderiv ℝ F x‖ ≤ C
  have e : ∀ x, PS F x = (∑ i, ∑ j, F (x i-x j)-5*F 0)/2 := fun x => by
    --> x : Config 5  ⊢ PS F x = (∑ i, ∑ j, F (x i - x j) - 5 * F 0) / 2
    simp only [PS, ← filter_gt_eq_Iio, sum_filter, Fin.sum_univ_five]; simp
    linarith [ev (x 0) (x 1), ev (x 0) (x 2), ev (x 0) (x 3), ev (x 0) (x 4), ev (x 1) (x 2), ev (x 1) (x 3), ev (x 1) (x 4), ev (x 2) (x 3), ev (x 2) (x 4), ev (x 3) (x 4)]
  have dd : ∀ v x, pd v (PS F) x = ∑ i, ∑ j ∈ Iio i, pd v (fun x => F (x i-x j)) x := fun v x => by
    --> v x : Config 5  ⊢ pd v (PS F) x = ∑ i, ∑ j < i, pd v (fun x => F (x i - x j)) x
    unfold PS; /-> ⊢ pd v (fun x => ∑ i, ∑ j < i, F (x i - x j)) x = ∑ i, ∑ j < i, pd v (fun x => F (x i - x j)) x -/ simp (disch := fun_prop) only [pd_sum]
  have := station (Φ := PS F) (regular_molecule 5 3 nuclei) (fun _ => rfl) rfl (by unfold PS; fun_prop) (by unfold PS; /-> ⊢ Tempered fun x => ∑ i, ∑ j < i, F (x i - x j) -/ fun_prop)
    (fun σ x => by rw [e, e]; congr 2; /-> σ : Equiv.Perm (Fin 5);  x : Fin 5 → Space  ⊢ ∑ i, ∑ j, F ((x ∘ ⇑σ) i - (x ∘ ⇑σ) j) = ∑ i, ∑ j, F (x i - x j) -/ exact Fintype.sum_equiv σ _ _ fun i => Fintype.sum_equiv σ _ _ fun j => rfl)
    ⟨∑ i : Fin 5, ∑ j ∈ Iio i, C, fun x => by unfold PS; gcongr; /-> x : Config 5;  i : Fin 5;  a✝¹ : i ∈ univ;  j : Fin 5;  a✝ : j ∈ Iio i  ⊢ F (x i - x j) ≤ C -/ exact (le_abs_self _).trans (hC _).1⟩
    ⟨∑ i : Fin 5, ∑ j ∈ Iio i, C, fun x l k => by
      --> x : Config 5;  l : Fin 5;  k : Fin 3  ⊢ |pd (unitOf l k) (PS F) x| ≤ ∑ i, ∑ j < i, C
      rw [dd]
      --> ⊢ |∑ i, ∑ j < i, pd (unitOf l k) (fun x => F (x i - x j)) x| ≤ ∑ i, ∑ j < i, C
      refine norm_sum_le_of_le (E := ℝ) _ fun i _ => norm_sum_le_of_le _ fun j _ => ?_
      --> i : Fin 5;  x✝¹ : i ∈ univ;  j : Fin 5;  x✝ : j ∈ Iio i
      --> ⊢ ‖pd (unitOf l k) (fun x => F (x i - x j)) x‖ ≤ C
      have : |pd (unit k) F (x i-x j)| ≤ C := ((fderiv ℝ F _).unit_le_opNorm _ (by simp [unit])).trans (hC _).2
      rw [pd_rel' d]; split_ifs <;> simp [this, (abs_nonneg _).trans this]⟩ hη
  --> this : ∀ᶠ (ψ : Config 5 → ℝ) in nearGround (molecule 5 3 nuclei), ∫ (x : Config 5), Jd (molecule 5 3 nuclei) (molecule 5 3 nuclei).groundEnergy (PS F) ψ x ≤ η
  filter_upwards [this, nearGround_state hE] with ψ J st
  --> ψ : Config 5 → ℝ
  --> J : ∫ (x : Config 5), Jd (molecule 5 3 nuclei) (molecule 5 3 nuclei).groundEnergy (PS F) ψ x ≤ η
  --> st : Mol.IsState ψ ∧ Mol.energy ψ < nuclearRepulsion nuclei + U
  have t : Test ψ := ⟨st.1.1, st.1.2.1⟩
  refine le_trans ?_ J
  --> ⊢ ∫ (x : Config 5), PS g x * ψ x ^ 2 ≤ ∫ (x : Config 5), Jd (molecule 5 3 nuclei) (molecule 5 3 nuclei).groundEnergy (PS F) ψ x
  have e : ∀ E x, Jd Mol E (PS F) ψ x = ∑ i, ∑ j ∈ Iio i, Jd Mol E (fun x => F (x i-x j)) ψ x := fun E x => by
    --> E : ℝ;  x : Config 5  ⊢ Jd Mol E (PS F) ψ x = ∑ i, ∑ j < i, Jd Mol E (fun x => F (x i - x j)) ψ x
    simp only [Jd, dd, PS, Fin.sum_univ_three]
    simp only [sum_add_distrib, Fin.sum_univ_five (fun i => pd (unitOf i _) _ _*_*_/2), Fin.sum_univ_five (fun i => (∑ a, ∑ b ∈ Iio a, pd (unitOf i _) _ _)*_*_/2), ← sum_mul, ← sum_div]
    all_goals simp only [Fin.sum_univ_five, sum_add_distrib, ← sum_mul, ← sum_div]; ring
  have I : ∀ i j, Integrable fun x : Config 5 => g (x i-x j)*ψ x^2 := fun i j => Test.integrable_mul (by fun_prop) (by fun_prop)
  have K := fun i j => Jd_int (regular_molecule 5 3 nuclei).weight Mol.groundEnergy (Φ := fun x => F (x i-x j)) (by fun_prop) t
  --> K : ∀ (i j : Fin 5), Integrable (Jd (molecule 5 3 nuclei) Mol.groundEnergy (fun x => F (x i - x j)) ψ) volume
  simp only [e, PS, sum_mul]
  --> ⊢ ∫ (x : Config 5), ∑ x_1, ∑ i < x_1, g (x x_1 - x i) * ψ x ^ 2 ≤ ∫ (x : Config 5), ∑ i, ∑ j < i, Jd Mol (molecule 5 3 nuclei).groundEnergy (fun x => F (x i - x j)) ψ x
  rw [integral_finsetSum _ fun i _ => integrable_finsetSum _ fun j _ => I i j, integral_finsetSum _ fun i _ => integrable_finsetSum _ fun j _ => K i j]
  --> ⊢ ∑ i, ∫ (a : Config 5), ∑ i_1 < i, g (a i - a i_1) * ψ a ^ 2 ∂volume ≤ ∑ i, ∫ (a : Config 5), ∑ i_1 < i, Jd (molecule 5 3 nuclei) Mol.groundEnergy (fun x => F (x i - x i_1)) ψ a
  refine sum_le_sum fun i _ => ?_
  --> i : Fin 5;  x✝ : i ∈ univ
  --> ⊢ ∫ (a : Config 5), ∑ i_1 < i, g (a i - a i_1) * ψ a ^ 2 ∂volume ≤ ∫ (a : Config 5), ∑ i_1 < i, Jd (molecule 5 3 nuclei) Mol.groundEnergy (fun x => F (x i - x i_1)) ψ a
  rw [integral_finsetSum _ fun j _ => I i j, integral_finsetSum _ fun j _ => K i j]
  --> ⊢ ∑ i_1 < i, ∫ (a : Config 5), g (a i - a i_1) * ψ a ^ 2 ∂volume ≤ ∑ i_1 < i, ∫ (a : Config 5), …
  exact sum_le_sum fun j hj => pairJ (mem_Iio.1 hj) A B t st.1.2.2.1 T' d p hg h hE.le
end My
end
end

-- Module Rad
def Rad.Facts : Prop :=
  (((0 : ℝ) < (Numerics.«rs»)) ∧ (((Numerics.«rs») ≤ (0.1 : ℝ)) ∧ (((10 : ℝ) ≤ (Numerics.«rk»)) ∧ (((Numerics.«rk») ≤ (30 : ℝ)) ∧ (((0 : ℝ) ≤ (Numerics.«rl»)) ∧ (((Numerics.«rl») ≤ (50 : ℝ)) ∧ (((0 : ℝ) ≤ (Numerics.«rn»)) ∧ (((Numerics.«rn») ≤ (300 : ℝ)) ∧ ((((3 : ℝ) * … (the rest restates the numerics in Lean)
section
noncomputable section
namespace My
open QM Real Finset Numerics
open scoped ContDiff
lemma mfun_ge (r) : m0 ≤ mfun r := le_add_of_nonneg_right (sum_nonneg fun k _ => mul_nonneg (abs_nonneg _) (by simp; /-> ⊢ 0 ≤ |ma0 k| * r ^ 2 -/ positivity))
lemma mfun_mono {a b} (h : 0 ≤ a) (k : a ≤ b) : mfun a ≤ mfun b := by
  simp only [mfun, neg_mul]; /-> ⊢ m0 + ∑ x ∈ range 6, |mc0 x| * (1 - rexp (-(|ma0 x| * a ^ 2))) ≤ m0 + ∑ x ∈ range 6, |mc0 x| * (1 - rexp (-(|ma0 x| * b ^ 2))) -/ gcongr
lemma mfun_pos (H : Rad.Facts) (r) : 0 < mfun r := H.1.2.2.2.2.2.2.2.2.2.2.2.2.1.trans_le (mfun_ge r)
lemma cells (H : Rad.Facts) (d : Space) {t : ℝ} (t0 : 0<t) (t1 : ‖d‖ ≤ t) (t2 : t ≤ ‖d‖+0.000000001) :
    ∃ K, CM (fun x => K+vn (x+(1/2:ℝ) • d)+vn (x-(1/2:ℝ) • d)) ∧ rs*(exp (-rp0 t)*(rQ t t+K))+t/mfun ‖d‖ ≤ 0.999999+0.00002*t := by
  obtain ⟨s0, s1, k0, k1, l0, l1, n0, n1, -, z0, z1, D, -, g1, g2⟩ := H.1
  --> s0 : 0 < rs;  s1 : rs ≤ 0.1;  k0 : 10 ≤ rk;  k1 : rk ≤ 30;  l0 : 0 ≤ rl;  l1 : rl ≤ 50;  n0 : 0 ≤ rn
  --> n1 : rn ≤ 300;  z0 : 0 ≤ rz;  z1 : rz ≤ 100;  D : rD ≤ 10;  g1 : 10000 ≤ rg 490000
  --> g2 : 50000 ≤ mfun 10000
  have k00 : 0 ≤ rk := by linarith
  rcases le_total 10000 ‖d‖ with h | h
  --> h : 10000 ≤ ‖d‖
  · refine ⟨484, cm_crude _, ?_⟩
    --> ⊢ rs * (rexp (-rp0 t) * (rQ t t + 484)) + t / mfun ‖d‖ ≤ 0.999999 + 2e-5 * t
    have a : t/mfun ‖d‖ ≤ t/50000 := by gcongr; /-> ⊢ 50000 ≤ mfun ‖d‖ -/ exact g2.trans (mfun_mono (by norm_num) h)
    have o : 1 ≤ t := by linarith
    have p := fun {m n} (h : m ≤ n) => pow_le_pow_right₀ o h
    --> p : ∀ {m n : ℕ}, m ≤ n → t ^ m ≤ t ^ n
    have b : rp1 t ≤ 1500*t^3 := by
      have : rp1 t ≤ 30+2*50*t+4*300*t^3 := by unfold rp1; /-> ⊢ rk + 2 * rl * t + 4 * rn * t ^ 3 ≤ 30 + 2 * 50 * t + 4 * 300 * t ^ 3 -/ gcongr
      linarith [p (m := 1) (n := 3) (by norm_num)]
    have b0 : 0 ≤ rp1 t := by unfold rp1; /-> ⊢ 0 ≤ rk + 2 * rl * t + 4 * rn * t ^ 3 -/ positivity
    have c : rQ t t+484 ≤ 2000000*t^6 := by
      have : rQ t t ≤ ((1500*t^3)^2-0)/2+100*t*(1500*t^3)-2*0+100^2*t^2+10-0 := by unfold rQ; /-> ⊢ (rp1 t ^ 2 - rp2 t) / 2 + rz * t * rp1 t - 2 * rz + rz ^ 2 * t ^ 2 + rD - 1 / t ≤ … -/ gcongr <;> (try unfold rp2) <;> positivity
      linarith [p (m := 1) (n := 6) (by norm_num), p (m := 2) (n := 6) (by norm_num), p (m := 4) (n := 6) (by norm_num)]
    have e : rQ t t+484 ≤ exp (rp0 t) := by
      refine le_trans ?_ ((pow_div_factorial_le_exp (10*t) (by positivity) 7).trans (exp_le_exp.2 ?_))
      --> ⊢ rQ t t + 484 ≤ (10 * t) ^ 7 / ↑(Nat.factorial 7)
      · norm_num [Nat.factorial]; /-> ⊢ rQ t t + 484 ≤ (10 * t) ^ 7 / 5040 -/ linarith [mul_le_mul_of_nonneg_right (h.trans t1) (pow_pos t0 6).le, pow_pos t0 6]
      --> ⊢ 10 * t ≤ rp0 t
      · have : 0 ≤ rl*t^2+rn*t^4 := by positivity
        unfold rp0; /-> ⊢ 10 * t ≤ rk * t + rl * t ^ 2 + rn * t ^ 4 -/ linarith [mul_le_mul_of_nonneg_right k0 t0.le]
    have := mul_le_of_le_one_right s0.le ((inv_mul_le_one₀ (exp_pos _)).2 e)
    --> this : rs * ((rexp (rp0 t))⁻¹ * (rQ t t + 484)) ≤ rs
    rw [exp_neg]; /-> ⊢ rs * ((rexp (rp0 t))⁻¹ * (rQ t t + 484)) + t / mfun ‖d‖ ≤ 0.999999 + 2e-5 * t -/ linarith
  --> h : ‖d‖ ≤ 10000
  obtain ⟨i, hi, a, b⟩ := exists_mesh_cell rg (m := 490000) (x := ‖d‖) (by norm_num) ⟨by simp [rg], h.trans g1⟩
  --> i : ℕ;  hi : i < 490000;  a : rg i ≤ ‖d‖;  b : ‖d‖ ≤ rg (i + 1)
  have g0 : 0 ≤ rg i := mul_nonneg (by norm_num) (by simp; /-> ⊢ 0 ≤ ↑i / 40000 -/ positivity)
  have nd : ‖(1/2:ℝ) • d‖ = ‖d‖/2 := by simp [norm_smul]; /-> ⊢ 2⁻¹ * ‖d‖ = ‖d‖ / 2 -/ ring
  refine ⟨rK i, ?_, ?_⟩
  --> ⊢ CM fun x => rK i + vn (x + (1 / 2) • d) + vn (x - (1 / 2) • d)
  · unfold rK; split_ifs with c
    --> c : i < 87000  ⊢ CM fun x => max (rkk i ^ 2 + 5.2) 100 + vn (x + (1 / 2) • d) + vn (x - (1 / 2) • d)
    · obtain ⟨u, v, w, x⟩ := H.2.1 i c
      --> u : 0 ≤ rsig i;  v : rg (i + 1) ≤ 0.4;  w : 0 ≤ 2 / 3 - rkk i ^ 2 * rg (i + 1) ^ 2 / 36
      --> x : 2 * rkk i * rsig i * rg (i + 1) + rsig i + rsig i ^ 2 ≤ rg i ^ 2 * rkk i ^ 2 * (2 / 3 - rkk i ^ 2 * rg (i + 1) ^ 2 / 36)
      have : 0 < rkk i := by unfold rkk; /-> ⊢ 0 < 14 / (1 + rsig i) -/ positivity
      refine cm_fine (k := rkk i) _ (by linarith) ⟨rsig i, u, by unfold rkk; field_simp, ?_⟩ (le_max_left _ _) (le_max_right _ _)
      --> ⊢ 2 * rkk i * rsig i * (2 * ‖(1 / 2) • d‖) + rsig i + rsig i ^ 2 ≤ (2 * ‖(1 / 2) • d‖) ^ 2 * rkk i ^ 2 * (2 / 3 - rkk i ^ 2 * (2 * ‖(1 / 2) • d‖) ^ 2 / 36)
      rw [show 2*‖(1/2:ℝ) • d‖ = ‖d‖ by linarith]
      --> ⊢ 2 * rkk i * rsig i * ‖d‖ + rsig i + rsig i ^ 2 ≤ ‖d‖ ^ 2 * rkk i ^ 2 * (2 / 3 - rkk i ^ 2 * ‖d‖ ^ 2 / 36)
      refine le_trans ?_ (x.trans ?_) <;> gcongr
    --> c : ¬i < 87000  ⊢ CM fun x => 484 + vn (x + (1 / 2) • d) + vn (x - (1 / 2) • d)
    · exact cm_crude _
  --> ⊢ rs * (rexp (-rp0 t) * (rQ t t + rK i)) + t / mfun ‖d‖ ≤ 0.999999 + 2e-5 * t
  have a' := a.trans t1
  --> a' : rg i ≤ t
  have b' : t ≤ rg (i+1)+0.000000001 := by linarith
  refine le_trans ?_ ((H.2.2.1 i hi).trans (by gcongr))
  --> ⊢ … ≤ rs * (rexp (-rp0 (rg i)) * max 0 (rQ (rg i) (rg (i + 1) + 1e-9) + rK i)) + (rg (i + 1) + 1e-9) / mfun (rg i)
  generalize rg (i+1)+0.000000001 = u at *
  --> u : ℝ;  b' : t ≤ u  ⊢ … ≤ rs * (rexp (-rp0 (rg i)) * max 0 (rQ (rg i) u + rK i)) + u / mfun (rg i)
  have u0 := t0.trans_le b'
  --> u0 : 0 < u
  refine add_le_add (mul_le_mul_of_nonneg_left ((mul_le_mul_of_nonneg_left (le_max_right 0 _) (exp_pos _).le).trans ?_) s0.le) (div_le_div₀ u0.le b' (mfun_pos H _) (mfun_mono g0 a))
  --> ⊢ rexp (-rp0 t) * max 0 (rQ t t + rK i) ≤ rexp (-rp0 (rg i)) * max 0 (rQ (rg i) u + rK i)
  unfold rQ rp0 rp1 rp2; gcongr
def rho (a : ℝ) (d : Space) := √(‖d‖^2+a^2)
variable {a : ℝ}
lemma rho_ge (d) : a ≤ rho a d := le_sqrt_of_sq_le (by simp)
lemma rho_ge' (d) : ‖d‖ ≤ rho a d := le_sqrt_of_sq_le (by simp; positivity)
lemma rho_sq (d) : rho a d^2 = ‖d‖^2+a^2 := sq_sqrt (by positivity)
lemma rho_sm (h : 0<a) : ContDiff ℝ ∞ (rho a) := ((contDiff_norm_sq ℝ).add contDiff_const).sqrt fun _ => by positivity
lemma rho_pd (h : 0<a) (k d) : pd (unit k) (rho a) d = d k/rho a d := by
  unfold rho
  --> ⊢ pd (unit k) (fun d => √(‖d‖ ^ 2 + a ^ 2)) d = d.ofLp k / √(‖d‖ ^ 2 + a ^ 2)
  rw [pd_comp (f := fun d : Space => ‖d‖^2) (p := fun t => √(t+a^2)) (((hasDerivAt_id' _).add_const _).sqrt (by positivity)) (differentiableAt_id.norm_sq ℝ)]
  --> ⊢ 1 / (2 * √(‖d‖ ^ 2 + a ^ 2)) * pd (unit k) (fun d => ‖d‖ ^ 2) d = d.ofLp k / √(‖d‖ ^ 2 + a ^ 2)
  have := pd_norm_sq k 0 d
  --> this : pd (unit k) (fun y => ‖y - 0‖ ^ 2) d = 2 * (d.ofLp k - WithLp.ofLp 0 k)
  simp at this; rw [this]; /-> this : pd (unit k) (fun y => ‖y‖ ^ 2) d = 2 * d.ofLp k  ⊢ 1 / (2 * √(‖d‖ ^ 2 + a ^ 2)) * (2 * d.ofLp k) = d.ofLp k / √(‖d‖ ^ 2 + a ^ 2) -/ ring
def Fr (t : ℝ) := exp (-rp0 t)/t
def hr (t : ℝ) := -(exp (-rp0 t)*((rp1 t*t+1)/(2*t^3)+rz/t))
def hr' (t : ℝ) := exp (-rp0 t)*(3/(2*t^4)+(3*rp1 t/(2*t^3)+(rp1 t^2-rp2 t)/(2*t^2)+rz*rp1 t/t+rz/t^2))
lemma d_p0 (t) : HasDerivAt rp0 (rp1 t) t := ((((hasDerivAt_id' t).const_mul rk).fun_add ((hasDerivAt_pow 2 t).const_mul rl)).fun_add ((hasDerivAt_pow 4 t).const_mul rn)).congr_deriv (by simp [rp1]; /-> ⊢ rk + rl * (2 * t) + rn * (4 * t ^ 3) = rk + 2 * rl * t + 4 * rn * t ^ 3 -/ ring)
lemma d_p1 (t) : HasDerivAt rp1 (rp2 t) t := ((((hasDerivAt_id' t).const_mul (2*rl)).const_add rk).fun_add ((hasDerivAt_pow 3 t).const_mul (4*rn))).congr_deriv (by simp [rp2]; /-> ⊢ 4 * rn * (3 * t ^ 2) = 12 * rn * t ^ 2 -/ ring)
lemma d_F {t} (h : 0<t) : HasDerivAt Fr (2*t*(hr t+rz*Fr t)) t := ((d_p0 t).fun_neg.exp.fun_div (hasDerivAt_id' t) h.ne').congr_deriv (by unfold hr Fr; field_simp; /-> ⊢ -(rp1 t * t) - 1 = -(rp1 t * t + 1 + t ^ 2 * 2 * rz) + t ^ 2 * 2 * rz -/ ring)
lemma d_h {t} (h : 0<t) : HasDerivAt hr (hr' t) t := ((d_p0 t).fun_neg.exp.fun_mul (((((d_p1 t).fun_mul (hasDerivAt_id' t)).add_const 1).fun_div ((hasDerivAt_pow 3 t).const_mul 2) (by positivity)).fun_add ((hasDerivAt_const t rz).fun_div (hasDerivAt_id' t) h.ne'))).fun_neg.congr_deriv (by unfold hr'; norm_num; field_simp; /-> ⊢ -(t * (rp2 t * t + rp1 t) - (t * rp1 t + 1) * 3 + -(t ^ 2 * 2 * rz)) + t * rp1 t * (t * rp1 t + 1 + t ^ 2 * 2 * rz) = 3 + t * (rp1 t * 3 + t * (rp1 t ^ 2 - rp2 t) + t ^ 2 * rp1 t * 2 * rz + t * 2 * rz) -/ ring)
lemma spk (H : Rad.Facts) {t} (t0 : 0<t) (a0 : 0<a) (a1 : a ≤ 1e-15) : 0.9999*(3/(2*t^4))*a^2 ≤ hr' t*a^2+1e-5 := by
  obtain ⟨s0, s1, k0, k1, l0, l1, n0, n1, nl, z0, -⟩ := H.1
  --> s0 : 0 < rs;  s1 : rs ≤ 0.1;  k0 : 10 ≤ rk;  k1 : rk ≤ 30;  l0 : 0 ≤ rl;  l1 : rl ≤ 50;  n0 : 0 ≤ rn
  --> n1 : rn ≤ 300;  nl : 3 * rn ≤ rl ^ 2;  z0 : 0 ≤ rz
  have k00 : 0 ≤ rk := by linarith
  have p : 0 ≤ rp1 t := by unfold rp1; positivity
  have q : 0 ≤ rp1 t^2-rp2 t := by
    have : 0 ≤ 4*rk*rl*t+8*(rk+2*rl*t)*rn*t^3+(4*rn*t^3)^2 := by positivity
    unfold rp1 rp2; /-> ⊢ 0 ≤ (rk + 2 * rl * t + 4 * rn * t ^ 3) ^ 2 - (2 * rl + 12 * rn * t ^ 2) -/ linarith [mul_le_mul_of_nonneg_right nl (sq_nonneg t), pow_le_pow_left₀ (by norm_num) k0 2]
  have b : exp (-rp0 t)*(3/(2*t^4))*a^2 ≤ hr' t*a^2 := by unfold hr'; gcongr _*?_*_; /-> ⊢ 3 / (2 * t ^ 4) ≤ 3 / (2 * t ^ 4) + (3 * rp1 t / (2 * t ^ 3) + (rp1 t ^ 2 - rp2 t) / (2 * t ^ 2) + rz * rp1 t / t + rz / t ^ 2) -/ exact le_add_of_nonneg_right (by positivity)
  rcases le_total t 1e-6 with h | h
  --> h : t ≤ 1e-6
  · have : rp0 t ≤ 30*1e-6+50*1e-6^2+300*1e-6^4 := by unfold rp0; /-> ⊢ rk * t + rl * t ^ 2 + rn * t ^ 4 ≤ 30 * 1e-6 + 50 * 1e-6 ^ 2 + 300 * 1e-6 ^ 4 -/ gcongr
    have : 0.9999*(3/(2*t^4))*a^2 ≤ exp (-rp0 t)*(3/(2*t^4))*a^2 := by gcongr; norm_num at this; /-> this : rp0 t ≤ 300000500000000003 / 10000000000000000000000  ⊢ 0.9999 ≤ rexp (-rp0 t) -/ linarith [add_one_le_exp (-rp0 t)]
    linarith
  --> h : 1e-6 ≤ t
  · have : 0.9999*(3/(2*t^4))*a^2 ≤ 0.9999*(3/(2*1e-6^4))*1e-15^2 := by gcongr
    exact (this.trans (by norm_num)).trans (le_add_of_nonneg_left (le_trans (by positivity) b))
def gg (a : ℝ) (d : Space) := 0.9999*2*π*spike a ‖d‖+(1/mfun ‖d‖-0.00002-1/rho a d)/rs
lemma spike_cont (h : 0<a) : Continuous (spike a) := by unfold spike; fun_prop (disch := intro; positivity)
lemma rad_main (H : Rad.Facts) {e f U η : ℝ} (A : OneB e) (B : TwoB f) (hU : U-e-f ≤ rD) (hE : Mol.groundEnergy < nuclearRepulsion nuclei+U) (hη : 0<η) (a0 : 0<a) (a1 : a ≤ 1e-15) :
    ∀ᶠ ψ in nearGround Mol, Integrable (fun x => PS (gg a) x*ψ x^2) ∧ ∫ x, PS (gg a) x*ψ x^2 ≤ η := by
  obtain ⟨s0, s1, k0, k1, l0, l1, n0, -⟩ := H.1
  --> s0 : 0 < rs;  s1 : rs ≤ 0.1;  k0 : 10 ≤ rk;  k1 : rk ≤ 30;  l0 : 0 ≤ rl;  l1 : rl ≤ 50;  n0 : 0 ≤ rn
  have p : ∀ d, 0 < rho a d := fun d => a0.trans_le (rho_ge d)
  have sm := rho_sm a0
  --> sm : ContDiff ℝ ∞ (rho a)
  have df := sm.differentiable (by simp)
  --> df : Differentiable ℝ (rho a)
  have ci : Continuous fun d => 1/rho a d := continuous_const.div sm.continuous fun d => (p d).ne'
  have T : Tempered (rho a) := Tempered.sqrt (by fun_prop) (pow_pos a0 2) (by simp)
  have cg : Continuous (gg a) := (((spike_cont a0).comp continuous_norm).const_mul _).add
    ((((continuous_const.div (by unfold mfun; fun_prop) fun _ => (mfun_pos H _).ne').sub continuous_const).sub ci).div_const _)
  have sh : ContDiff ℝ ∞ fun d => hr (rho a d) := by unfold hr rp0 rp1; /-> ⊢ ContDiff ℝ ∞ fun d => -(rexp (-(rk * rho a d + rl * rho a d ^ 2 + rn * rho a d ^ 4)) * (((rk + 2 * rl * rho a d + 4 * rn * rho a d ^ 3) * rho a d + 1) / (2 * rho a d ^ 3) + rz / rho a d)) -/ fun_prop (disch := intro d; have := p d; positivity)
  refine .and ((nearGround_state hE).mono fun ψ h => ?_) (drach (F := fun d => Fr (rho a d)) A B ?_ ?_ (fun d => div_nonneg (exp_pos _).le (p d).le) (fun x y => by simp only [rho, norm_sub_rev]) cg ?_ hE hη)
  --> ψ : (Fin 5 → Space) → ℝ;  h : Mol.IsState ψ ∧ Mol.energy ψ < nuclearRepulsion nuclei + U
  --> ⊢ Integrable (fun x => PS (gg a) x * ψ x ^ 2) volume
  · have t : Test ψ := ⟨h.1.1, h.1.2.1⟩
    exact Test.integrable_mul (by fun_prop) (by unfold PS; /-> ⊢ Continuous fun x => ∑ i, ∑ j < i, gg a (x i - x j) -/ fun_prop)
  --> ⊢ Trial fun d => Fr (rho a d)
  · refine (Trial.exp (f := fun d => -rp0 (rho a d)) (by unfold rp0; fun_prop) one_pos 0 fun d => ?_).mul_tempered (T.inv a0 rho_ge)
    --> d : Space  ⊢ -rp0 (rho a d) ≤ 0 - 1 * ‖d‖
    have : 0 ≤ rl*rho a d^2+rn*rho a d^4 := by positivity
    unfold rp0; /-> ⊢ -(rk * rho a d + rl * rho a d ^ 2 + rn * rho a d ^ 4) ≤ 0 - 1 * ‖d‖ -/ linarith [mul_le_mul_of_nonneg_right k0 (p d).le, rho_ge' (a := a) d, p d]
  --> ⊢ ContDiff ℝ ∞ fun d => Fr (rho a d)
  · unfold Fr rp0; /-> ⊢ ContDiff ℝ ∞ fun d => rexp (-(rk * rho a d + rl * rho a d ^ 2 + rn * rho a d ^ 4)) / rho a d -/ fun_prop (disch := exact fun d => (p d).ne')
  --> ⊢ Good (fun d => Fr (rho a d)) (gg a) (U - e - f)
  refine ⟨rz, fun k d => hr (rho a d)*d k, _, fun k => sh.mul (by fun_prop), ci, fun d h => one_div_le_one_div_of_le (norm_pos_iff.2 h) (rho_ge' d), fun k d => ?_, fun d => ?_⟩
  --> k : Fin 3;  d : Space
  --> ⊢ (fun k d => hr (rho a d) * d.ofLp k) k d = pd (unit k) (fun d => Fr (rho a d)) d / 2 - rz * (fun d => Fr (rho a d)) d * d.ofLp k
  · have := p d
    --> this : 0 < rho a d
    rw [pd_comp (d_F (p d)) (df d), rho_pd a0]; field_simp; /-> ⊢ hr (rho a d) * d.ofLp k = d.ofLp k * (hr (rho a d) + rz * Fr (rho a d) - rz * Fr (rho a d)) -/ ring
  --> d : Space
  --> ⊢ ∃ K, (CM fun x => K + vn (x + (1 / 2) • d) + vn (x - (1 / 2) • d)) ∧ (fun d => Fr (rho a d)) d * K ≤ (fun d => Fr (rho a d)) d * (1 / rho a d - (U - e - f) - rz ^ 2 * ‖d‖ ^ 2) - ∑ k, pd (unit k) ((fun k d => hr (rho a d) * d.ofLp k) k) d - gg a d
  obtain ⟨K, c, h⟩ := cells H d (p d) (rho_ge' d) (by
    --> ⊢ rho a d ≤ ‖d‖ + 1e-9
    have : rho a d ≤ ‖d‖+a := sqrt_le_iff.2 ⟨by positivity, by nlinarith [norm_nonneg d]⟩
    linarith)
  --> K : ℝ;  c : CM fun x => K + vn (x + (1 / 2) • d) + vn (x - (1 / 2) • d)
  --> h : rs * (rexp (-rp0 (rho a d)) * (rQ (rho a d) (rho a d) + K)) + rho a d / mfun ‖d‖ ≤ 0.999999 + 2e-5 * rho a d
  refine ⟨K, c, ?_⟩
  --> ⊢ (fun d => Fr (rho a d)) d * K ≤ (fun d => Fr (rho a d)) d * (1 / rho a d - (U - e - f) - rz ^ 2 * ‖d‖ ^ 2) - ∑ k, pd (unit k) ((fun k d => hr (rho a d) * d.ofLp k) k) d - gg a d
  have : ∑ k, pd (unit k) (fun d : Space => hr (rho a d)*d k) d = 3*hr (rho a d)+hr' (rho a d)*‖d‖^2/rho a d := by
    have : ∀ k, pd (unit k) (fun d : Space => hr (rho a d)*d k) d = _ := fun k => pd_mul (sh.differentiable (by simp) d) (by fun_prop)
    --> this : ∀ (k : Fin 3), pd (unit k) (fun d => hr (rho a d) * d.ofLp k) d = pd (unit k) (fun d => hr (rho a d)) d * d.ofLp k + hr (rho a d) * pd (unit k) (fun d => d.ofLp k) d
    simp only [this, pd_comp (d_h (p d)) (df d), rho_pd a0, pd_coord, if_true, nsq, Fin.sum_univ_three]; /-> ⊢ hr' (rho a d) * (d.ofLp 0 / rho a d) * d.ofLp 0 + hr (rho a d) * 1 + (hr' (rho a d) * (d.ofLp 1 / rho a d) * d.ofLp 1 + hr (rho a d) * 1) + (hr' (rho a d) * (d.ofLp 2 / rho a d) * d.ofLp 2 + hr (rho a d) * 1) = 3 * hr (rho a d) + hr' (rho a d) * (d.ofLp 0 ^ 2 + d.ofLp 1 ^ 2 + d.ofLp 2 ^ 2) / rho a d -/ ring
  rw [this, gg, spike, ← rho, show ‖d‖^2 = rho a d^2-a^2 by rw [rho_sq]; /-> ⊢ ‖d‖ ^ 2 = ‖d‖ ^ 2 + a ^ 2 - a ^ 2 -/ ring]
  --> ⊢ (fun d => Fr (rho a d)) d * K ≤ (fun d => Fr (rho a d)) d * (1 / rho a d - (U - e - f) - rz ^ 2 * (rho a d ^ 2 - a ^ 2)) - (3 * hr (rho a d) + hr' (rho a d) * (rho a d ^ 2 - a ^ 2) / rho a d) - (0.9999 * 2 * π * (3 * a ^ 2 / (4 * π * rho a d ^ 5)) + (1 / mfun ‖d‖ - 2e-5 - 1 / rho a d) / rs)
  have t0 := p d
  --> t0 : 0 < rho a d
  beta_reduce
  --> ⊢ Fr (rho a d) * K ≤ Fr (rho a d) * … - … - …
  generalize rho a d = t at *
  --> t : ℝ;  h : rs * (rexp (-rp0 t) * (rQ t t + K)) + t / mfun ‖d‖ ≤ 0.999999 + 2e-5 * t
  --> this : ∑ k, pd (unit k) (fun d => hr (rho a d) * d.ofLp k) d = 3 * hr t + hr' t * ‖d‖ ^ 2 / t
  --> t0 : 0 < t
  --> ⊢ Fr t * K ≤ Fr t * (1 / t - (U - e - f) - rz ^ 2 * (t ^ 2 - a ^ 2)) - (3 * hr t + hr' t * (t ^ 2 - a ^ 2) / t) - (0.9999 * 2 * π * (3 * a ^ 2 / (4 * π * t ^ 5)) + (1 / mfun ‖d‖ - 2e-5 - 1 / t) / rs)
  have m := mfun_pos H ‖d‖
  --> m : 0 < mfun ‖d‖
  have u1 := div_nonneg (sub_nonneg.2 h) (mul_pos s0 t0).le
  --> u1 : 0 ≤ (0.999999 + 2e-5 * t - (rs * (rexp (-rp0 t) * (rQ t t + K)) + t / mfun ‖d‖)) / (rs * t)
  have u2 := div_nonneg (sub_nonneg.2 (spk H t0 a0 a1)) t0.le
  --> u2 : 0 ≤ (hr' t * a ^ 2 + 1e-5 - 0.9999 * (3 / (2 * t ^ 4)) * a ^ 2) / t
  have u3 : 0 ≤ Fr t*(rD-(U-e-f)+rz^2*a^2)+(0.1-rs)*1e-5/rs/t := by
    have := sub_nonneg.2 hU; have := sub_nonneg.2 s1; unfold Fr; /-> this✝ : 0 ≤ rD - (U - e - f);  this : 0 ≤ 0.1 - rs  ⊢ 0 ≤ rexp (-rp0 t) / t * (rD - (U - e - f) + rz ^ 2 * a ^ 2) + (0.1 - rs) * 1e-5 / rs / t -/ positivity
  rw [← sub_nonneg]
  --> ⊢ 0 ≤ … - Fr t * K
  refine (add_nonneg (add_nonneg u1 u2) u3).trans_eq ?_
  --> ⊢ (0.999999 + 2e-5 * t - (rs * (rexp (-rp0 t) * (rQ t t + K)) + t / mfun ‖d‖)) / (rs * t) + (hr' t * a ^ 2 + 1e-5 - 0.9999 * (3 / (2 * t ^ 4)) * a ^ 2) / t + (Fr t * (rD - (U - e - f) + rz ^ 2 * a ^ 2) + (0.1 - rs) * 1e-5 / rs / t) = …
  unfold Fr hr hr' rQ; field_simp; ring
end My
end
end

-- Module Pair
def Pair.Facts : Prop :=
  (Numerics.psd ((2 : ℕ) * (Numerics.«NM»)) fun «p» «q» : ℕ => ((Numerics.«dl» «p» «q») - ((Numerics.«dl» («p» % (2 : ℕ)) («q» % (2 : ℕ))) * (Numerics.«Sm» («p» / (2 : ℕ)) («q» / (2 : ℕ)))))) ∧
  (Numerics.psd (Numerics.«NM») fun «p» «q» : ℕ => ((if («p» = «q») then ((1 : … (the rest restates the numerics in Lean)
section
noncomputable section
namespace My
open QM Real Finset Numerics
@[fun_prop] lemma mf_slow : Slow fun d : Space => mfun ‖d‖ := by
  have : ∀ k, Slow fun d : Space => exp (-|ma0 k| * ‖d‖^2) := fun k => by simpa only [sub_zero] using show Slow fun d : Space => exp (-|ma0 k| * ‖d-0‖^2) from gs_slow (abs_nonneg _)
  exact Slow.add (by fun_prop) (Slow.sum _ fun k _ => (Slow.sub (by fun_prop) (this k)).const_mul _)
lemma emI_eq (a b) : emI a b = emP (pfst a) (psnd a) (pfst b) (psnd b) := by
  have : ∀ p q r s, emP p q r s = emP r s p q := fun p q r s => by
    --> p q r s : ℕ  ⊢ emP p q r s = emP r s p q
    have d : ∀ t, cdist t p q r s = cdist t r s p q := fun t => by simp only [cdist, dd3]; /-> t : ℕ  ⊢ (pc t p q 0 - pc t r s 0) * (pc t p q 0 - pc t r s 0) + (pc t p q 1 - pc t r s 1) * (pc t p q 1 - pc t r s 1) + (pc t p q 2 - pc t r s 2) * (pc t p q 2 - pc t r s 2) = (pc t r s 0 - pc t p q 0) * (pc t r s 0 - pc t p q 0) + (pc t r s 1 - pc t p q 1) * (pc t r s 1 - pc t p q 1) + (pc t r s 2 - pc t p q 2) * (pc t r s 2 - pc t p q 2) -/ ring
    simp only [emP, d, mul_comm (pw _ p q), mul_comm (pa _ p+pa _ q) (pa _ r+pa _ s), add_comm (pa _ p+pa _ q)]
  unfold emI emJ; split_ifs
  --> h✝ : b ≤ a  ⊢ emP (pfst a) (psnd a) (pfst b) (psnd b) = emP (pfst a) (psnd a) (pfst b) (psnd b)
  exacts [rfl, this _ _ _ _, by omega]
lemma em_eq (G : Gau.Facts) (i j k l) : EI (fun d => mfun ‖d‖) (orb 5 (fC i)) (orb 5 (fC j)) (orb 5 (fC k)) (orb 5 (fC l)) = em4 i j k l := by
  simp only [em4, em3, em2, em1, emI_eq]
  --> ⊢ … = ∑ x ∈ range (nprim 5), fC i x * ∑ x_1 ∈ range (nprim 5), fC j x_1 * ∑ x_2 ∈ range (nprim 5), fC k x_2 * ∑ x_3 ∈ range (nprim 5), fC l x_3 * emP (pfst (pid x x_1)) (psnd (pid x x_1)) (pfst (pid x_2 x_3)) (psnd (pid x_2 x_3))
  refine EI_orb G (by norm_num) mf_slow.weight emP (fun p q r s => ?_) _ _ _ _
  --> p q r s : ℕ  ⊢ EI (fun d => mfun ‖d‖) (bs 5 p) (bs 5 q) (bs 5 r) (bs 5 s) = emP p q r s
  have key : ∀ w > 0, ∀ P Q, ∫ x, mfun ‖x-Q‖*gs w P x = m0*gov w 0 (‖P-Q‖^2)+∑ k ∈ range 6, |mc0 k| * (gov w 0 (‖P-Q‖^2)-gov w |ma0 k| (‖P-Q‖^2)) := fun w h P Q => by
    --> w : ℝ;  h : w > 0;  P Q : Space
    --> ⊢ ∫ (x : Space), mfun ‖x - Q‖ * gs w P x = m0 * gov w 0 (‖P - Q‖ ^ 2) + ∑ k ∈ range 6, |mc0 k| * (gov w 0 (‖P - Q‖ ^ 2) - gov w |ma0 k| (‖P - Q‖ ^ 2))
    have I : ∀ a ≥ 0, Integrable fun x => gs w P x*gs a Q x := fun a ha => ((gs_trial h).rapid.mul_slow (gs_slow ha)).integrable
    have J := fun k => ((I 0 le_rfl).sub' (I _ (abs_nonneg (ma0 k)))).const_mul |mc0 k|
    --> J : ∀ (k : ℕ), Integrable (fun x => |mc0 k| * (gs w P x * gs 0 Q x - gs w P x * gs |ma0 k| Q x)) volume
    simp only [← i_gg h le_rfl, ← i_gg h (abs_nonneg _), ← integral_sub (I 0 le_rfl) (I _ (abs_nonneg _)), ← integral_const_mul]
    --> ⊢ … = (∫ (a : Space), m0 * (gs w P a * gs 0 Q a)) + ∑ x ∈ range 6, ∫ (a : Space), |mc0 x| * (gs w P a * gs 0 Q a - gs w P a * gs |ma0 x| Q a) ∂volume
    rw [← integral_finsetSum _ fun k _ => J k, ← integral_add ((I 0 le_rfl).const_mul _) (integrable_finsetSum _ fun k _ => J k)]
    --> ⊢ … = ∫ (a : Space), m0 * (gs w P a * gs 0 Q a) + ∑ i ∈ range 6, |mc0 i| * (gs w P a * gs 0 Q a - gs w P a * gs |ma0 i| Q a) ∂volume
    congr; ext x; simp only [mfun, add_mul, sum_mul, gs, neg_zero, zero_mul, exp_zero, mul_one]; congr 1; /-> x : Space  ⊢ ∑ i ∈ range 6, |mc0 i| * (1 - rexp (-|ma0 i| * ‖x - Q‖ ^ 2)) * rexp (-w * ‖x - P‖ ^ 2) = ∑ x_1 ∈ range 6, |mc0 x_1| * (rexp (-w * ‖x - P‖ ^ 2) - rexp (-w * ‖x - P‖ ^ 2) * rexp (-|ma0 x_1| * ‖x - Q‖ ^ 2)) -/ exact sc fun _ _ => by ring
  have a := pa2 5 p q
  --> a : 0 < pa 5 p + pa 5 q
  have b := pa2 5 r s
  --> b : 0 < pa 5 r + pa 5 s
  rw [EI_bs, hermiteGauss_interaction a b mf_slow.weight]
  --> ⊢ pw 5 p q * pw 5 r s * ((-1) ^ (0 0 + 0 1 + 0 2) * √(π / (pa 5 p + pa 5 q + (pa 5 r + pa 5 s))) ^ 3 * ∫ (x : Space), mfun ‖x - V3 (pc 5 r s)‖ * hermiteGauss ((pa 5 p + pa 5 q) * (pa 5 r + pa 5 s) / (pa 5 p + pa 5 q + (pa 5 r + pa 5 s))) (0 + 0) (V3 (pc 5 p q) - x)) = emP p q r s
  simp only [add_zero, Pi.zero_apply, pow_zero, one_mul, ← gs_h]
  --> ⊢ pw 5 p q * pw 5 r s * (… * ∫ (x : Space), mfun ‖x - V3 (pc 5 r s)‖ * gs … (V3 (pc 5 p q)) x) = emP p q r s
  rw [key _ (div_pos (mul_pos a b) (add_pos a b)), V3_dist]; rfl
lemma mi_slow (R : Rad.Facts) {N} (i j : Fin N) : Slow fun x : Config N => 1/mfun ‖x i-x j‖ :=
  Slow.of_bounded (by unfold mfun; fun_prop) (1/m0) fun x => by
    --> ⊢ |1 / mfun ‖x i - x j‖| ≤ 1 / m0
    rw [abs_of_pos (one_div_pos.2 (mfun_pos R _))]; /-> ⊢ 1 / mfun ‖x i - x j‖ ≤ 1 / m0 -/ exact one_div_le_one_div_of_le R.1.2.2.2.2.2.2.2.2.2.2.2.2.1 (mfun_ge _)
lemma dm_lt {a} (h : a < NM*NM) : a/NM < NM ∧ a%NM < NM := ⟨Nat.div_lt_of_lt_mul h, Nat.mod_lt _ (by rcases Nat.eq_zero_or_pos NM with e | e <;> simp_all)⟩
lemma pair_lo (G : Gau.Facts) (O : One.Facts) (R : Rad.Facts) {u : Config 2 → ℝ} (t : Test u) :
    quad MM XW0 (fun a => ∫ y, Yf (a/NM) (y 0)*Yf (a%NM) (y 1)*u y) ≤ ∫ y, 1/mfun ‖y 0-y 1‖*u y^2 := by
  have T : ∀ i j, Trial fun y : Config 2 => Yf i (y 0)*Yf j (y 1) := fun i j => by fun_prop
  have W : Weight fun y : Config 2 => mfun ‖y 0-y 1‖ := mf_slow.weight.comp (A := fun y : Config 2 => y 0-y 1) (by fun_prop)
  have I := fun i j k l => (W.mul_rapid ((T i j).rapid.mul_slow (T k l).slow)).integrable
  --> I : ∀ (i j k l : ℕ), Integrable (fun x => mfun ‖x 0 - x 1‖ * (Yf i (x 0) * Yf j (x 1) * (Yf k (x 0) * Yf l (x 1)))) volume
  have B := bazley (W := fun y : Config 2 => 1/mfun ‖y 0-y 1‖) (f := u) (n := MM) (g := fun a y => Yf (a/NM) (y 0)*Yf (a%NM) (y 1)) (.of_forall fun _ => one_div_pos.2 (mfun_pos R _))
    ((mi_slow R _ _).weight.mul_rapid (by fun_prop)).integrable (fun _ _ => by fun_prop) (fun _ _ _ _ => by simpa using I _ _ _ _)
  --> B : ∀ (c : ℕ → ℝ), (2 * ∑ i ∈ range MM, c i * ∫ (x : Config 2), Yf (i / NM) (x 0) * Yf (i % NM) (x 1) * u x) - quad MM (fun i j => ∫ (x : Config 2), (1 / mfun ‖x 0 - x 1‖)⁻¹ * (Yf (i / NM) (x 0) * Yf (i % NM) (x 1) * (Yf (j / NM) (x 0) * Yf (j % NM) (x 1)))) c ≤ ∫ (x : Config 2), 1 / mfun ‖x 0 - x 1‖ * u x ^ 2
  refine le_trans (le_of_eq ?_) (B fun k => ∑ a ∈ range MM, XC a k*∫ y, Yf (a/NM) (y 0)*Yf (a%NM) (y 1)*u y)
  unfold XW0
  simp only [quad_sub, quad_mul, quad_prod, XM, lin_sum]
  refine congrArg₂ _ (congrArg _ ?_) (sc fun k hk => ?_)
  --> ⊢ (quad MM XC …) = ∑ i ∈ range MM, (∑ a ∈ range MM, XC a i * ∫ (y : Config 2), Yf (a / NM) (y 0) * Yf (a % NM) (y 1) * u y) * ∫ (x : Config 2), Yf (i / NM) (x 0) * Yf (i % NM) (x 1) * u x
  · rw [quad, sum_comm]; simp only [sum_mul]; /-> ⊢ ∑ y ∈ range MM, ∑ x ∈ range MM, (∫ (y : Config 2), Yf (x / NM) (y 0) * Yf (x % NM) (y 1) * u y) * XC x y * ∫ (y_1 : Config 2), Yf (y / NM) (y_1 0) * Yf (y % NM) (y_1 1) * u y_1 = ∑ x ∈ range MM, ∑ i ∈ range MM, (XC i x * ∫ (y : Config 2), Yf (i / NM) (y 0) * Yf (i % NM) (y 1) * u y) * ∫ (x_1 : Config 2), Yf (x / NM) (x_1 0) * Yf (x % NM) (x_1 1) * u x_1 -/ exact sc fun _ _ => sc fun _ _ => by ring
  --> k : ℕ;  hk : k < MM  ⊢ (long)
  rw [mul_sum]; refine sc fun l hl => ?_
  --> l : ℕ;  hl : l < MM  ⊢ (long)
  rw [← mul_assoc]; congr 2
  --> ⊢ mmat k l = (fun i j => ∫ (x : Config 2), (1 / mfun ‖x 0 - x 1‖)⁻¹ * (Yf (i / NM) (x 0) * Yf (i % NM) (x 1) * (Yf (j / NM) (x 0) * Yf (j % NM) (x 1)))) k l
  simp only [one_div, inv_inv]
  --> ⊢ mmat k l = ∫ (x : Config 2), mfun ‖x 0 - x 1‖ * (Yf (k / NM) (x 0) * Yf (k % NM) (x 1) * (Yf (l / NM) (x 0) * Yf (l % NM) (x 1)))
  rw [(integral_two_particles (I _ _ _ _)).1, mmat, ← em_eq G, EI, Yf_orb O (dm_lt hk).1, Yf_orb O (dm_lt hk).2, Yf_orb O (dm_lt hl).1, Yf_orb O (dm_lt hl).2]
  --> ⊢ ∫ (x : Space) (y : Space), orb 5 (fC (k / NM)) x * orb 5 (fC (l / NM)) x * (orb 5 (fC (k % NM)) y * orb 5 (fC (l % NM)) y) * mfun ‖x - y‖ = ∫ (y : Space) (z : Space), mfun ‖![y, z] 0 - ![y, z] 1‖ * (orb 5 (fC (k / NM)) (![y, z] 0) * orb 5 (fC (k % NM)) (![y, z] 1) * (orb 5 (fC (l / NM)) (![y, z] 0) * orb 5 (fC (l % NM)) (![y, z] 1)))
  congr; ext; congr; ext; simp; /-> x✝¹ x✝ : Space  ⊢ orb 5 (fC (k / NM)) x✝¹ * orb 5 (fC (l / NM)) x✝¹ * (orb 5 (fC (k % NM)) x✝ * orb 5 (fC (l % NM)) x✝) * mfun ‖x✝¹ - x✝‖ = mfun ‖x✝¹ - x✝‖ * (orb 5 (fC (k / NM)) x✝¹ * orb 5 (fC (k % NM)) x✝ * (orb 5 (fC (l / NM)) x✝¹ * orb 5 (fC (l % NM)) x✝)) -/ ring
lemma XWf_eq (G : Gau.Facts) (H : Pair.Facts) {i j} (hi : i < MM) (hj : j < MM) : XWf i j = XW0 i j := by
  have S := H.2.2.2.2.2.1
  --> S : ∀ a < MM, sw a < MM ∧ sw (sw a) = a ∧ sw a / NM = a % NM ∧ sw a % NM = a / NM ∧ ∀ b < MM, XC (sw a) (sw b) = XC a b
  have ss := fun a h => (S a h).2.1
  --> ss : ∀ a < MM, sw (sw a) = a
  have sl := fun a h => (S a h).1
  --> sl : ∀ a < MM, sw a < MM
  have m1 : ∀ a b, mmat a b = mmat b a := fun a b => by simp only [mmat, ← em_eq G, EI, mul_comm]
  have fu : ∀ f g h k : Space → ℝ, Trial f → Trial g → Trial h → Trial k → EI (fun d => mfun ‖d‖) f g h k = EI (fun d => mfun ‖d‖) h k f g := fun f g h k a b c d => by
    --> f g h k : Space → ℝ;  a : Trial f;  b : Trial g;  c : Trial h;  d : Trial k
    --> ⊢ EI (fun d => mfun ‖d‖) f g h k = EI (fun d => mfun ‖d‖) h k f g
    have T : Trial fun y : Config 2 => f (y 0)*h (y 1) := by fun_prop
    have T' : Trial fun y : Config 2 => g (y 0)*k (y 1) := by fun_prop
    have W : Weight fun y : Config 2 => mfun ‖y 0-y 1‖ := mf_slow.weight.comp (A := fun y : Config 2 => y 0-y 1) (by fun_prop)
    obtain ⟨u, v⟩ := integral_two_particles (W.mul_rapid (T.rapid.mul_slow T'.slow)).integrable
    --> u : ∫ (x : Config 2), mfun ‖x 0 - x 1‖ * (f (x 0) * h (x 1) * (g (x 0) * k (x 1))) = ∫ (y : Space) (z : Space), mfun ‖![y, z] 0 - ![y, z] 1‖ * (f (![y, z] 0) * h (![y, z] 1) * (g (![y, z] 0) * k (![y, z] 1)))
    --> v : ∫ (x : Config 2), mfun ‖x 0 - x 1‖ * (f (x 0) * h (x 1) * (g (x 0) * k (x 1))) = ∫ (z : Space) (y : Space), mfun ‖![y, z] 0 - ![y, z] 1‖ * (f (![y, z] 0) * h (![y, z] 1) * (g (![y, z] 0) * k (![y, z] 1)))
    refine Eq.trans ?_ ((u.symm.trans v).trans ?_) <;> refine integral_congr_ae (.of_forall fun x => integral_congr_ae (.of_forall fun y => ?_))
    --> x y : Space
    --> ⊢ (fun y => f x * g x * (h y * k y) * (fun d => mfun ‖d‖) (x - y)) y = (fun z => mfun ‖![x, z] 0 - ![x, z] 1‖ * (f (![x, z] 0) * h (![x, z] 1) * (g (![x, z] 0) * k (![x, z] 1)))) y
    · simp; /-> ⊢ f x * g x * (h y * k y) * mfun ‖x - y‖ = mfun ‖x - y‖ * (f x * h y * (g x * k y)) -/ ring
    --> x y : Space
    --> ⊢ (fun y => mfun ‖![y, x] 0 - ![y, x] 1‖ * (f (![y, x] 0) * h (![y, x] 1) * (g (![y, x] 0) * k (![y, x] 1)))) y = (fun y => h x * k x * (f y * g y) * (fun d => mfun ‖d‖) (x - y)) y
    · simp [norm_sub_rev y x]; /-> ⊢ mfun ‖x - y‖ * (f y * h x * (g y * k x)) = h x * k x * (f y * g y) * mfun ‖x - y‖ -/ ring
  have m2 : ∀ a < MM, ∀ b < MM, mmat (sw a) (sw b) = mmat a b := fun a ha b hb => by
    --> a : ℕ;  ha : a < MM;  b : ℕ;  hb : b < MM  ⊢ mmat (sw a) (sw b) = mmat a b
    simp only [mmat, (S a ha).2.2.1, (S a ha).2.2.2.1, (S b hb).2.2.1, (S b hb).2.2.2.1, ← em_eq G]
    --> ⊢ EI (fun d => mfun ‖d‖) (orb 5 (fC (a % NM))) (orb 5 (fC (b % NM))) (orb 5 (fC (a / NM))) (orb 5 (fC (b / NM))) = EI (fun d => mfun ‖d‖) (orb 5 (fC (a / NM))) (orb 5 (fC (b / NM))) (orb 5 (fC (a % NM))) (orb 5 (fC (b % NM)))
    apply fu <;> exact orb_trial _ _
  have re : ∀ f : ℕ → ℝ, ∑ a ∈ range MM, f a = ∑ a ∈ range MM, f (sw a) := fun f =>
    sum_nbij' sw sw (by simpa using sl) (by simpa using sl) (by simpa using ss) (by simpa using ss) fun a h => by rw [ss a (mem_range.1 h)]
  have x1 : ∀ a < MM, ∀ b < MM, XM (sw a) (sw b) = XM a b := fun a ha b hb => (re _).trans (sc fun l hl => by rw [m2 b hb l hl, (S a ha).2.2.2.2 l hl])
  have x2 : ∀ a < MM, ∀ b < MM, XMf a b = XM a b := fun a ha b hb => by
    --> a : ℕ;  ha : a < MM;  b : ℕ;  hb : b < MM  ⊢ XMf a b = XM a b
    simp only [XMf, XMr, ss a ha, x1 a ha b hb]; /-> ⊢ (if sw a ≤ a then if sw a ≤ a then XM a b else 0 else if a ≤ sw a then XM a b else 0) = XM a b -/ split_ifs <;> first | rfl | omega
  have x3 : ∀ a < MM, ∀ b < MM, max b (sw b) ≤ max a (sw a) → XW1 a b = ∑ k ∈ range MM, XC a k*XM b k := fun a ha b hb h => by
    --> a : ℕ;  ha : a < MM;  b : ℕ;  hb : b < MM;  h : max b (sw b) ≤ max a (sw a)
    --> ⊢ XW1 a b = ∑ k ∈ range MM, XC a k * XM b k
    unfold XW1; split_ifs
    --> h✝ : sw a ≤ a  ⊢ XWr a b = ∑ k ∈ range MM, XC a k * XM b k
    · rw [XWr, if_pos (by omega)]; /-> ⊢ ∑ k ∈ range MM, XC a k * XMf b k = ∑ k ∈ range MM, XC a k * XM b k -/ exact scm (x2 b hb)
    --> h✝ : ¬sw a ≤ a  ⊢ XWr (sw a) (sw b) = ∑ k ∈ range MM, XC a k * XM b k
    · rw [XWr, ss a ha, ss b hb, if_pos (by omega), re]
      --> ⊢ ∑ a_1 ∈ range MM, XC (sw a) (sw a_1) * XMf (sw b) (sw a_1) = ∑ k ∈ range MM, XC a k * XM b k
      exact sc fun k hk => by rw [x2 _ (sl b hb) _ (sl k hk), x1 b hb k hk, (S a ha).2.2.2.2 k hk]
  unfold XWf XW0; congr 1; split_ifs with c
  --> c : max j (sw j) ≤ max i (sw i)  ⊢ XW1 i j = ∑ k ∈ range MM, XC i k * XM j k
  · exact x3 i hi j hj c
  --> c : ¬max j (sw j) ≤ max i (sw i)  ⊢ XW1 j i = ∑ k ∈ range MM, XC i k * XM j k
  rw [x3 j hj i hi (by omega)]; simp only [XM, mul_sum]; rw [sum_comm]
  --> ⊢ ∑ y ∈ range MM, ∑ x ∈ range MM, XC j x * (mmat x y * XC i y) = ∑ k ∈ range MM, ∑ i_1 ∈ range MM, XC i k * (mmat k i_1 * XC j i_1)
  exact sc fun _ _ => sc fun _ _ => by rw [m1]; /-> x✝² : x✝³ < MM;  x✝ : x✝¹ < MM  ⊢ XC j x✝¹ * (mmat x✝³ x✝¹ * XC i x✝³) = XC i x✝³ * (mmat x✝³ x✝¹ * XC j x✝¹) -/ ring
lemma rest_b (O : One.Facts) (H : Pair.Facts) : OneB (mu0-eD-eL) ∧ TwoB (2*(mu0-eD)-eL) := by
  obtain ⟨-, a, b, ⟨d0, l0, s1, n0⟩, -⟩ := H
  --> a : psd NM fun p q => (if p = q then 1 else 0) - Sm p q
  --> b : psd NM fun p q => (he p q + eD * if p = q then 1 else 0) + eL * (dl p 0 * dl q 0);  d0 : 0 ≤ eD
  --> l0 : 0 ≤ eL;  s1 : Sm 0 0 ≤ 1;  n0 : 0 < NM
  rw [← Sm_eq] at s1; simp only [← sq] at s1
  --> s1 : ∫ (x : Space), Yf 0 x ^ 2 ≤ 1
  have k : ∀ u, Test u → (mu0-eD)*∫ y, u y^2 ≤ form₁ vn u u+eL*(∫ y, Yf 0 y*u y)^2 := fun u t => by
    --> u : Space → ℝ;  t : Test u
    --> ⊢ (mu0 - eD) * ∫ (y : Space), u y ^ 2 ≤ form₁ vn u u + eL * (∫ (y : Space), Yf 0 y * u y) ^ 2
    have B := bessel_of_gram_le (u := Yf) (range NM) (fun i _ => (Yf_trial i).memLp) (fun c => by
      --> c : ℕ → ℝ
      --> ⊢ ∑ i ∈ range NM, ∑ j ∈ range NM, (c i * ∫ (x : Space), Yf i x * Yf j x ∂volume) * c j ≤ ∑ i ∈ range NM, c i ^ 2
      have := quad_le a c
      --> this : quad NM Sm c ≤ quad NM (fun i j => if i = j then 1 else 0) c
      rw [quad_diagonal] at this; simpa only [Sm_eq, one_mul, quad] using this) t.memLp
    --> B : ∑ i ∈ range NM, (∫ (x : Space), Yf i x * u x ∂volume) ^ 2 ≤ ∫ (x : Space), u x ^ 2 ∂volume
    have C : 0 ≤ quad _ _ _ := b (yy u)
    --> C : 0 ≤ quad NM (fun p q => (he p q + eD * if p = q then 1 else 0) + eL * (dl p 0 * dl q 0)) (yy u)
    simp only [quad_add, quad_mul, quad_diagonal, quad_outer] at C
    --> C : 0 ≤ quad NM he (yy u) + eD * ∑ i ∈ range NM, 1 * yy u i ^ 2 + eL * ((∑ i ∈ range NM, dl i 0 * yy u i) * ∑ i ∈ range NM, dl i 0 * yy u i)
    simp [dl, n0, yy] at C
    --> C : 0 ≤ quad NM he (yy u) + eD * ∑ i ∈ range NM, (∫ (x : Space), Yf i x * u x) ^ 2 + eL * ((∫ (x : Space), Yf 0 x * u x) * ∫ (x : Space), Yf 0 x * u x)
    have D := one_body O t
    --> D : (mu0 * ∫ (x : Space), u x ^ 2) + quad NM he (yy u) ≤ form₁ vn u u
    linarith [mul_le_mul_of_nonneg_left B d0]
  constructor
  --> ⊢ OneB (mu0 - eD - eL)
  · intro u t
    --> u : Space → ℝ;  t : Test u
    --> ⊢ 0 ≤ ∫ (x : Space), gradSq u x / 2 + vn x * u x ^ 2 - (mu0 - eD - eL) * u x ^ 2
    have := k u t
    --> this : (mu0 - eD) * ∫ (y : Space), u y ^ 2 ≤ form₁ vn u u + eL * (∫ (y : Space), Yf 0 y * u y) ^ 2
    rw [form₁_self w_vn t.trial] at this
    --> this : (mu0 - eD) * ∫ (y : Space), u y ^ 2 ≤ ((∫ (x : Space), gradSq u x) / 2 + ∫ (x : Space), vn x * u x ^ 2) + …
    have c := (cauchy_schwarz (Yf_trial 0).memLp t.memLp).trans (mul_le_of_le_one_left (by positivity) s1)
    --> c : (∫ (x : Space), Yf 0 x * u x) ^ 2 ≤ ∫ (x : Space), u x ^ 2
    simp (disch := fun_prop) only [integral_add, integral_sub, integral_div, integral_const_mul]
    --> ⊢ 0 ≤ ((∫ (a : Space), gradSq u a) / 2 + ∫ (a : Space), vn a * u a ^ 2) - (mu0 - eD - eL) * ∫ (a : Space), u a ^ 2
    linarith [mul_le_mul_of_nonneg_left c l0]
  --> ⊢ TwoB (2 * (mu0 - eD) - eL)
  · intro u t P
    --> u : Config 2 → ℝ;  t : Test u;  P : Pauli 2 u
    --> ⊢ 0 ≤ ∫ (x : Config 2), e1 0 u x + e1 1 u x - (2 * (mu0 - eD) - eL) * u x ^ 2
    have := filling_squares (t := {0}) (w := fun _ => eL) (f := Yf) (e := mu0-eD) 0 le_rfl P t w_vn (fun _ _ => by fun_prop) (fun _ _ => l0) (by simpa using k)
    --> this : (↑(spinCount 2 2 0) * (mu0 - eD) - ∑ a ∈ {0}, eL * ∫ (y : Space), Yf a y ^ 2) * ∫ (x : Config 2), u x ^ 2 ≤ ∑ i with spin 2 i = 0, ((∫ (x : Config 2), gradSqOf i u x) / 2 + ∫ (x : Config 2), vn (x i) * u x ^ 2)
    simp [spinCount, spin, -ne_eq, sum_filter] at this
    --> this : (2 * (mu0 - eD) - eL * ∫ (y : Space), Yf 0 y ^ 2) * ∫ (x : Config 2), u x ^ 2 ≤ ((∫ (x : Config 2), gradSqOf 0 u x) / 2 + ∫ (x : Config 2), vn (x 0) * u x ^ 2) + ((∫ (x : Config 2), gradSqOf 1 u x) / 2 + ∫ (x : Config 2), vn (x 1) * u x ^ 2)
    have w : ∀ i, Integrable fun x : Config 2 => vn (x i)*u x^2 := fun i => by unfold vn; /-> i : Fin 2  ⊢ Integrable (fun x => -(7 / ‖x i - X0‖ + 2 / ‖x i - X1‖ + 1 / ‖x i - X2‖ + 1 / ‖x i - X3‖) * u x ^ 2) volume -/ fun_prop
    simp (disch := fun_prop) only [e1, integral_add, integral_sub, integral_div, integral_const_mul]
    --> ⊢ 0 ≤ ((∫ (a : Config 2), gradSqOf 0 u a) / 2 + ∫ (a : Config 2), vn (a 0) * u a ^ 2) + ((∫ (a : Config 2), gradSqOf 1 u a) / 2 + ∫ (a : Config 2), vn (a 1) * u a ^ 2) - (2 * (mu0 - eD) - eL) * ∫ (a : Config 2), u a ^ 2
    linarith [mul_le_mul_of_nonneg_left s1 (show 0 ≤ eL*∫ x, u x^2 by positivity)]
lemma lower (G : Gau.Facts) (O : One.Facts) (R : Rad.Facts) (S : Sdp.Facts) (H : Pair.Facts) {ψ} (h : Mol.IsState ψ) :
    5*mu0-A0 ≤ ∑ i, ((∫ x, gradSqOf i ψ x)/2+∫ x, vn (x i)*ψ x^2)+∑ i, ∑ j ∈ Iio i, ∫ x, 1/mfun ‖x i-x j‖*ψ x^2 := by
  have t : Test ψ := ⟨h.1, h.2.1⟩
  have P : Pauli 3 ψ := h.2.2.1
  obtain ⟨m, m1, m2⟩ := exists_spinOrbitals (n := 2*NM) (·%2) (f := fun p => Yf (p/2)) (by norm_num) P t.rapid h.2.2.2 (fun _ _ => by fun_prop) (by simp only [Sm_eq]; /-> ⊢ psd (2 * NM) fun p q => SpinOrbitals.δ p q - SpinOrbitals.δ (p % 2) (q % 2) * Sm (p / 2) (q / 2) -/ exact H.1)
  --> m : SpinOrbitals (fun x => x % 2) (spinCount 5 3)
  --> m1 : ∀ p < 2 * NM, ∀ q < 2 * NM, p % 2 = q % 2 → m.γ p q = spinRdm₁ 3 ψ (p % 2) (Yf (p / 2)) (Yf (q / 2))
  --> m2 : ∀ p < 2 * NM, ∀ q < 2 * NM, ∀ r < 2 * NM, ∀ s < 2 * NM, p % 2 = r % 2 → q % 2 = s % 2 → m.Γ p q r s = spinRdm₂ 3 ψ (p % 2) (q % 2) (Yf (p / 2)) (Yf (q / 2)) (Yf (r / 2)) (Yf (s / 2))
  have A := sos m S (fun p q r s => XW0 (p*NM+q) (r*NM+s)) (psd_congr H.2.2.2.2.1 fun a ha b hb => by simp only [XR, Nat.div_add_mod', XWf_eq G H ha hb])
  --> A : -A0 ≤ (S2 fun p q => he p q * g1 m p q) + (S4 fun p q r s => XW0 (p * NM + q) (r * NM + s) * g2 m p q r s) / 2
  have q : ∀ s < 2, ∀ p, md p s%2 = s ∧ md p s/2 = p := by unfold md; /-> ⊢ ∀ s < 2, ∀ (p : ℕ), (2 * p + s) % 2 = s ∧ (2 * p + s) / 2 = p -/ omega
  have l : ∀ s < 2, ∀ p < NM, md p s < 2*NM := by unfold md; /-> ⊢ ∀ s < 2, ∀ p < NM, 2 * p + s < 2 * NM -/ omega
  have B : ∀ s < 2, spinCount 5 3 s*mu0+S2 (fun p q => he p q*m.γ (md p s) (md q s)) ≤ ∑ i with spin 3 i = s, ((∫ x, gradSqOf i ψ x)/2+∫ x, vn (x i)*ψ x^2) := fun s hs => by
    --> s : ℕ;  hs : s < 2
    --> ⊢ (↑(spinCount 5 3 s) * mu0 + S2 fun p q => he p q * m.γ (md p s) (md q s)) ≤ ∑ i with spin 3 i = s, …
    refine le_trans (le_of_eq ?_) (lift_spin (t := range NM) (M := fun p q => -he p q) (f := Yf) (e := mu0) s (by norm_num) t w_vn (fun _ _ => by fun_prop) fun u t => ?_)
    --> ⊢ … = (↑(spinCount 5 3 s) * mu0 * ∫ (x : Config 5), ψ x ^ 2) - ∑ a ∈ range NM, ∑ b ∈ range NM, -he a b * spinRdm₁ 3 ψ s (Yf a) (Yf b)
    · simp only [h.2.2.2, mul_one, neg_mul, sum_neg_distrib, sub_neg_eq_add]
      --> ⊢ … = ↑(spinCount 5 3 s) * mu0 + ∑ x ∈ range NM, ∑ x_1 ∈ range NM, he x x_1 * spinRdm₁ 3 ψ s (Yf x) (Yf x_1)
      refine congrArg _ (c2 fun a ha b hb => ?_)
      --> a : ℕ;  ha : a < NM;  b : ℕ;  hb : b < NM
      --> ⊢ he a b * m.γ (md a s) (md b s) = he a b * spinRdm₁ 3 ψ s (Yf a) (Yf b)
      rw [m1 _ (l s hs a ha) _ (l s hs b hb)] <;> simp only [q s hs]
    --> u : Space → ℝ;  t : Test u
    --> ⊢ mu0 * ∫ (y : Space), u y ^ 2 ≤ form₁ vn u u + ∑ a ∈ range NM, ∑ b ∈ range NM, -he a b * ((∫ (y : Space), Yf a y * u y) * ∫ (y : Space), Yf b y * u y)
    · have := one_body O t
      --> this : (mu0 * ∫ (x : Space), u x ^ 2) + quad NM he (yy u) ≤ form₁ vn u u
      simp only [quad, mul_comm _ (he _ _), mul_assoc, yy] at this
      --> this : (mu0 * ∫ (x : Space), u x ^ 2) + ∑ x ∈ range NM, ∑ j ∈ range NM, he x j * ((∫ (x_1 : Space), Yf x x_1 * u x_1) * ∫ (x : Space), Yf j x * u x) ≤ form₁ vn u u
      simp only [neg_mul, sum_neg_distrib]; /-> ⊢ mu0 * ∫ (y : Space), u y ^ 2 ≤ form₁ vn u u + -∑ x ∈ range NM, ∑ x_1 ∈ range NM, he x x_1 * ((∫ (y : Space), Yf x y * u y) * ∫ (y : Space), Yf x_1 y * u y) -/ linarith
  have C : ∀ a < 2, ∀ b < 2, S4 (fun p q r s => XW0 (p*NM+q) (r*NM+s)*Gs m a b p q r s) ≤ ∑ i with spin 3 i = a, ∑ j with spin 3 j = b ∧ j ≠ i, ∫ x, 1/mfun ‖x i-x j‖*ψ x^2 := fun a ha b hb => by
    --> a : ℕ;  ha : a < 2;  b : ℕ;  hb : b < 2
    --> ⊢ (S4 fun p q r s => XW0 (p * NM + q) (r * NM + s) * Gs m a b p q r s) ≤ ∑ i with spin 3 i = a, ∑ j with spin 3 j = b ∧ j ≠ i, …
    refine le_trans (le_of_eq ?_) (lift_pairs (I := range MM) (M := XW0) (f := fun a => Yf (a/NM)) (g := fun a => Yf (a%NM)) a b P t (mi_slow R 0 1).weight (fun _ _ => ⟨by fun_prop, by fun_prop⟩) fun u t _ => ?_)
    --> ⊢ … = ∑ a_1 ∈ range MM, ∑ b_1 ∈ range MM, XW0 a_1 b_1 * spinRdm₂ 3 ψ a b (Yf (a_1 / NM)) (Yf (a_1 % NM)) (Yf (b_1 / NM)) (Yf (b_1 % NM))
    · rw [← flat4]; refine sc fun c hc => sc fun d hd => ?_
      --> c : ℕ;  hc : c < NM * NM;  d : ℕ;  hd : d < NM * NM
      --> ⊢ XW0 (c / NM * NM + c % NM) (d / NM * NM + d % NM) * Gs m a b (c / NM) (c % NM) (d / NM) (d % NM) = XW0 c d * spinRdm₂ 3 ψ a b (Yf (c / NM)) (Yf (c % NM)) (Yf (d / NM)) (Yf (d % NM))
      rw [Gs, m2 _ (l a ha _ (dm_lt hc).1) _ (l b hb _ (dm_lt hc).2) _ (l a ha _ (dm_lt hd).1) _ (l b hb _ (dm_lt hd).2)] <;> simp only [q a ha, q b hb, Nat.div_add_mod']
    --> u : (Fin 2 → Space) → ℝ;  t : Test u;  x✝ : a = b → Pauli 2 u
    --> ⊢ ∑ a ∈ range MM, ∑ b ∈ range MM, XW0 a b * ((∫ (y : Fin 2 → Space), Yf (a / NM) (y 0) * Yf (a % NM) (y 1) * u y) * ∫ (y : Fin 2 → Space), Yf (b / NM) (y 0) * Yf (b % NM) (y 1) * u y) ≤ ∫ (y : Config 2), 1 / mfun ‖y 0 - y 1‖ * u y ^ 2
    · exact le_of_eq_of_le (sc fun _ _ => sc fun _ _ => by ring) (pair_lo G O R t)
  have D := sum_pairs_by_spin 3 fun i j => ∫ x, 1/mfun ‖x i-x j‖*ψ x^2
  --> D : ∑ i, ∑ j < i, ((∫ (x : Fin 5 → Space), 1 / mfun ‖x i - x j‖ * ψ x ^ 2) + ∫ (x : Fin 5 → Space), 1 / mfun ‖x j - x i‖ * ψ x ^ 2) = ∑ s ∈ range 2, ∑ t ∈ range 2, ∑ i with spin 3 i = s, ∑ j with spin 3 j = t ∧ j ≠ i, ∫ (x : Fin 5 → Space), 1 / mfun ‖x i - x j‖ * ψ x ^ 2
  rw [sum_congr rfl fun i _ => sum_congr rfl fun j _ => (by simp only [norm_sub_rev, two_mul] : (∫ x, 1/mfun ‖x i-x j‖*ψ x^2)+(∫ x, 1/mfun ‖x j-x i‖*ψ x^2) = 2*∫ x, 1/mfun ‖x i-x j‖*ψ x^2)] at D
  --> D : ∑ i, ∑ j < i, 2 * … = ∑ s ∈ range 2, ∑ t ∈ range 2, ∑ i with spin 3 i = s, ∑ j with spin 3 j = t ∧ j ≠ i, ∫ (x : Fin 5 → Space), 1 / mfun ‖x i - x j‖ * ψ x ^ 2
  simp only [← mul_sum, sum_range_succ, sum_range_zero] at D
  have E := add_spins (B 0 two_pos) (B 1 one_lt_two)
  --> E : (↑(spinCount 5 3 0) * mu0 + S2 fun p q => he p q * m.γ (md p 0) (md q 0)) + (↑(spinCount 5 3 1) * mu0 + S2 fun p q => he p q * m.γ (md p 1) (md q 1)) ≤ ∑ i, ((∫ (x : Config 5), gradSqOf i ψ x) / 2 + ∫ (x : Fin 5 → Space), vn (x i) * ψ x ^ 2)
  rw [show (spinCount 5 3 0 : ℝ) = 3 by norm_num [spinCount], show (spinCount 5 3 1 : ℝ) = 2 by norm_num [spinCount]] at E
  --> E : (3 * mu0 + …) + (2 * mu0 + …) ≤ …
  simp only [g1, g2, mul_add, ← a2, ← a4] at A
  --> A : -A0 ≤ ((S2 fun p q => he p q * m.γ (md p 0) (md q 0)) + S2 fun p q => he p q * m.γ (md p 1) (md q 1)) + ((((S4 fun p q r s => XW0 (p * NM + q) (r * NM + s) * Gs m 0 0 p q r s) + S4 fun p q r s => XW0 (p * NM + q) (r * NM + s) * Gs m 0 1 p q r s) + S4 fun p q r s => XW0 (p * NM + q) (r * NM + s) * Gs m 1 0 p q r s) + S4 fun p q r s => XW0 (p * NM + q) (r * NM + s) * Gs m 1 1 p q r s) / 2
  linarith [C 0 two_pos 0 two_pos, C 0 two_pos 1 one_lt_two, C 1 one_lt_two 0 two_pos, C 1 one_lt_two 1 one_lt_two]
end My
end
end

-- Module Up
def Up.Facts : Prop :=
  (∀ «i» : ℕ, «i» < (Numerics.«NO») → ((0 : ℝ) < (Numerics.«oW» «i» «i»))) ∧
  (∀ «i» : ℕ, «i» < (Numerics.«ND») → (∀ «a» : ℕ, «a» < (5 : ℕ) → (((Numerics.«occ» «i» «a») < ((2 : ℕ) * (Numerics.«NO»))) ∧ ((((Numerics.«occ» «i» «a») % (2 : ℕ)) = (if («a» < (3 : ℕ)) then (0 : ℕ) else (1 : ℕ))) ∧ (∀ «b» : ℕ, «b» < «a» → ((Numerics.«occ» «i» «a») ≠ (Numerics.«occ» «i» «b»))))))) ∧
  (((∑ «i» ∈ Finset.range (Numerics.«ND»), (∑ «j» ∈ Finset.range (Numerics.«ND»), (((Numerics.«dx» «i») * ((((-(Numerics.«EU»)) * (if ((Numerics.«code» «i») = (Numerics.«code» «j»)) then ((1 : ℝ)) else (0 : ℝ))) + (Numerics.«el1» «i» «j»)) + ((Numerics.«el2» «i» «j») / (2 : ℝ)))) * (Numerics.«dx» «j»))))) < (0 : ℝ)) ∧
  True
section
noncomputable section
namespace My
open QM Real Finset Numerics CI
lemma hc0 (p X) : hermiteCoulomb 0 p 0 X = boys 0 (p*‖X‖^2) := …  -- left out, as it's much like another proof
lemma oH_eq (p q) : form₁ vn (bs 6 p) (bs 6 q) = oH p q := by
  have : ∀ x, (kb 6 p x+vn x*bs 6 p x)*bs 6 q x = kb 6 p x*bs 6 q x-∑ c ∈ range 4, NZ c*pw 6 p q*(1/‖x-V3 (NX c)‖*hermiteGauss (pa 6 p+pa 6 q) 0 (V3 (pc 6 p q)-x)) := fun x => by
    --> x : Space
    --> ⊢ (kb 6 p x + vn x * bs 6 p x) * bs 6 q x = kb 6 p x * bs 6 q x - ∑ c ∈ range 4, NZ c * pw 6 p q * (1 / ‖x - V3 (NX c)‖ * hermiteGauss (pa 6 p + pa 6 q) 0 (V3 (pc 6 p q) - x))
    rw [add_mul, mul_assoc, bs_mul]; simp only [vn_eq, sum_range_succ, sum_range_zero]; ring
  refine (kin_green (pa_pos _ _) w_vn (bs_trial _ _)).trans ((integral_congr_ae (.of_forall this)).trans ?_)
  --> ⊢ ∫ (a : Space), kb 6 p a * bs 6 q a - ∑ c ∈ range 4, NZ c * pw 6 p q * (1 / ‖a - V3 (NX c)‖ * hermiteGauss (pa 6 p + pa 6 q) 0 (V3 (pc 6 p q) - a)) = oH p q
  have P := pa2 6 p q
  --> P : 0 < pa 6 p + pa 6 q
  rw [integral_sub (by fun_prop) (by fun_prop (disch := assumption)), integral_finsetSum _ fun _ _ => by fun_prop (disch := assumption)]
  --> ⊢ (∫ (a : Space), kb 6 p a * bs 6 q a) - ∑ i ∈ range 4, ∫ (a : Space), NZ i * pw 6 p q * (1 / ‖a - V3 (NX i)‖ * …) = oH p q
  simp only [integral_const_mul, hermiteGauss_coulomb P, hc0, kb, bs, i_kg (pa_pos _ _) (pa_pos _ _), V3_dist]; /-> ⊢ gkin (pa 6 p) (pa 6 q) (dd3 (px 6 p 0 - px 6 q 0) (px 6 p 1 - px 6 q 1) (px 6 p 2 - px 6 q 2)) - ∑ x ∈ range 4, NZ x * pw 6 p q * (2 * π / (pa 6 p + pa 6 q) * boys 0 ((pa 6 p + pa 6 q) * dd3 (pc 6 p q 0 - NX x 0) (pc 6 p q 1 - NX x 1) (pc 6 p q 2 - NX x 2))) = oH p q -/ rfl
lemma ecI_eq (a b) : ecI a b = ecP (pfst a) (psnd a) (pfst b) (psnd b) := by
  have : ∀ p q r s, ecP p q r s = ecP r s p q := fun p q r s => by
    --> p q r s : ℕ  ⊢ ecP p q r s = ecP r s p q
    have d : ∀ t, cdist t p q r s = cdist t r s p q := fun t => by simp only [cdist, dd3]; ring
    simp only [ecP, d, mul_comm (pw _ p q), mul_comm (pa _ p+pa _ q) (pa _ r+pa _ s), add_comm (pa _ p+pa _ q)]
  unfold ecI ecJ; split_ifs
  --> h✝ : b ≤ a  ⊢ ecP (pfst a) (psnd a) (pfst b) (psnd b) = ecP (pfst a) (psnd a) (pfst b) (psnd b)
  exacts [rfl, this _ _ _ _, by omega]
def OA (i : ℕ) := (range 5).image (occ i)
set_option maxHeartbeats 1000000 in
lemma upper (G : Gau.Facts) (H : Up.Facts) : (molecule 5 3 nuclei).groundEnergy < nuclearRepulsion nuclei+EU := by
  obtain ⟨pos, ho, neg, -⟩ := H
  --> pos : ∀ i < NO, 0 < oW i i
  --> ho : ∀ i < ND, ∀ a < 5, occ i a < 2 * NO ∧ (occ i a % 2 = if a < 3 then 0 else 1) ∧ ∀ b < a, occ i a ≠ occ i b
  --> neg : ∑ i ∈ range ND, ∑ j ∈ range ND, dx i * ((-EU * if code i = code j then 1 else 0) + el1 i j + el2 i j / 2) * dx j < 0
  have O : Orbitals NO (combine (nprim 6) (bs 6) oU) := orbitals_of_gramSchmidt (fun _ _ => bs_trial _ _) oS oC oW
    (fun p _ q _ => by simp only [bs, i_gg (pa_pos _ _) (pa_pos _ _).le, V3_dist]; rfl) (fun j _ i _ => by rw [oW]) (fun i p => by rw [oU]) pos
  have SO := CI.SpinOrbitals.interleave (φ := fun _ => combine (nprim 6) (bs 6) oU) fun _ _ => O
  --> SO : CI.SpinOrbitals (2 * NO) (fun x => x % 2) fun p => combine (nprim 6) (bs 6) oU (p / 2)
  have inj : ∀ i < ND, Set.InjOn (occ i) (range 5) := fun i hi a ha b hb e => by
    --> i : ℕ;  hi : i < ND;  a : ℕ;  ha : a ∈ ↑(range 5);  b : ℕ;  hb : b ∈ ↑(range 5)
    --> e : occ i a = occ i b  ⊢ a = b
    by_contra n
    --> n : ¬a = b  ⊢ False
    rcases lt_or_gt_of_ne n with l | l
    --> l : a < b
    · exact (ho i hi b (mem_range.1 hb)).2.2 a l e.symm
    --> l : b < a
    · exact (ho i hi a (mem_range.1 ha)).2.2 b l e
  have sub : ∀ i < ND, OA i ⊆ range (2*NO) := fun i hi => image_subset_iff.2 fun a ha => mem_range.2 (ho i hi a (mem_range.1 ha)).1
  have mem : ∑ i ∈ range ND, dx i • basis (OA i) ∈ sector (2*NO) (·%2) 3 2 := Submodule.sum_mem _ fun i hi => Submodule.smul_mem _ _ <| by
    --> i : ℕ;  hi : i ∈ range ND  ⊢ basis (OA i) ∈ sector (2 * NO) (fun x => x % 2) 3 2
    rw [mem_range] at hi
    --> hi : i < ND
    refine basis_mem ⟨sub i hi, card_image_of_injOn (inj i hi), ?_⟩
    --> ⊢ #({p ∈ OA i | p % 2 = 0}) = 3 ∧ #({p ∈ OA i | p % 2 = 1}) = 2
    simp only [card_filter, OA, sum_image (inj i hi), sum_range_succ]
    simp [fun a h => (ho i hi a h).2.1]
  have E := elements_molecule 5 3 nuclei
  --> E : Elements (form (molecule 5 3 nuclei)) (nuclearRepulsion nuclei) (form₁ fun y => -(List.map (fun n => n.1 / ‖y - n.2‖) nuclei).sum) fun ρ σ => ∫ (y : Space) (z : Space), ρ y * σ z / ‖y - z‖
  rw [show (fun y : Space => -(nuclei.map fun n => n.1/‖y-n.2‖).sum) = vn by ext; simp [nuclei, vn, X0, X1, X2, X3]; ring] at E
  --> E : Elements (form (molecule 5 3 nuclei)) (nuclearRepulsion nuclei) (form₁ vn) …
  refine (regular_molecule _ _ _).groundEnergy_lt ((smoothable_pauli 3).admits (trial_wave (v := ∑ i ∈ range ND, dx i • basis (OA i)) SO) pauli_wave) ?_
  --> ⊢ (molecule 5 3 nuclei).energy (wave 5 3 (2 * NO) (fun x => x % 2) (fun p => combine (nprim 6) (bs 6) oU (p / 2)) (∑ i ∈ range ND, dx i • basis (OA i))) < (nuclearRepulsion nuclei + EU) * ∫ (x : Config 5), wave 5 3 (2 * NO) (fun x => x % 2) (fun p => combine (nprim 6) (bs 6) oU (p / 2)) (∑ i ∈ range ND, dx i • basis (OA i)) x ^ 2
  simp only [sq]
  --> ⊢ … < (nuclearRepulsion nuclei + EU) * ∫ (x : Config 5), … * wave 5 3 (2 * NO) (fun x => x % 2) (fun p => combine (nprim 6) (bs 6) oU (p / 2)) (∑ i ∈ range ND, dx i • basis (OA i)) x
  rw [← form_self, element_wave E SO rfl mem mem, overlap_wave SO rfl mem mem]
  have h1 : ∀ i j, form₁ vn (combine (nprim 6) (bs 6) oU i) (combine (nprim 6) (bs 6) oU j) = oh i j := fun i j => by
    --> i j : ℕ  ⊢ form₁ vn (combine (nprim 6) (bs 6) oU i) (combine (nprim 6) (bs 6) oU j) = oh i j
    simp only [E.one_combine (fun _ _ => bs_trial 6 _), oH_eq, oh]
  have h2 : ∀ i j k l, ∫ y, ∫ z, (combine (nprim 6) (bs 6) oU i*combine (nprim 6) (bs 6) oU j) y*(combine (nprim 6) (bs 6) oU k*combine (nprim 6) (bs 6) oU l) z/‖y-z‖ = ec4 i j k l := fun i j k l => by
    --> i j k l : ℕ
    --> ⊢ ∫ (y : Space) (z : Space), (combine (nprim 6) (bs 6) oU i * combine (nprim 6) (bs 6) oU j) y * (combine (nprim 6) (bs 6) oU k * combine (nprim 6) (bs 6) oU l) z / ‖y - z‖ = ec4 i j k l
    simp only [ec4, ec3, ec2, ec1, ecI_eq]
    --> ⊢ … = ∑ x ∈ range (nprim 6), oU i x * ∑ x_1 ∈ range (nprim 6), oU j x_1 * ∑ x_2 ∈ range (nprim 6), oU k x_2 * ∑ x_3 ∈ range (nprim 6), oU l x_3 * ecP (pfst (pid x x_1)) (psnd (pid x x_1)) (pfst (pid x_2 x_3)) (psnd (pid x_2 x_3))
    exact EI_orb G (K := fun d => ‖d‖⁻¹) (t := 6) (by norm_num) (by fun_prop) ecP (fun p q r s => by
      --> p q r s : ℕ  ⊢ EI (fun d => ‖d‖⁻¹) (bs 6 p) (bs 6 q) (bs 6 r) (bs 6 s) = ecP p q r s
      simp only [EI_bs, ← div_eq_mul_inv, hermiteGauss_repulsion (pa2 _ _ _) (pa2 _ _ _), add_zero, hc0, V3_dist, Pi.zero_apply, pow_zero, one_mul]; rfl) (oU i) (oU j) (oU k) (oU l)
  simp only [h1, h2]
  --> ⊢ element (2 * NO) (fun x => x % 2) (nuclearRepulsion nuclei) (fun p q => oh (p / 2) (q / 2)) (fun p q r s => ec4 (p / 2) (q / 2) (r / 2) (s / 2)) … … < (nuclearRepulsion nuclei + EU) * ((dot (2 * NO)) …) (∑ i ∈ range ND, dx i • basis (OA i))
  have sh : ∀ M s c h g v, element M s (-EU) h g v v < 0 → element M s c h g v v < (c+EU)*dot M v v := by unfold element; intros; linarith
  apply sh
  --> ⊢ element (2 * NO) (fun x => x % 2) (-EU) (fun p q => oh (p / 2) (q / 2)) … … … < 0
  rw [element_sum]
  --> ⊢ ∑ i ∈ range ND, ∑ j ∈ range ND, dx i * element (2 * NO) (fun x => x % 2) (-EU) (fun p q => oh (p / 2) (q / 2)) … (basis (OA i)) (basis (OA j)) * dx j < 0
  refine lt_of_eq_of_lt (sc fun i hi => sc fun j hj => congrArg (dx i*·*dx j) ?_) neg
  --> i : ℕ;  hi : i < ND;  j : ℕ;  hj : j < ND
  --> ⊢ … = (-EU * if code i = code j then 1 else 0) + el1 i j + el2 i j / 2
  have dt : ∀ A ⊆ OA i, ∀ B, dot (2*NO) (basis A) (basis B) = if ∑ p ∈ A, 2^p = ∑ p ∈ B, 2^p then 1 else 0 := fun A h B => by
    --> A : Finset ℕ;  h : A ⊆ OA i;  B : Finset ℕ
    --> ⊢ ((dot (2 * NO)) (basis A)) (basis B) = if ∑ p ∈ A, 2 ^ p = ∑ p ∈ B, 2 ^ p then 1 else 0
    rw [dot_basis (h.trans (sub i hi)), basis, Pi.single_apply]
    --> ⊢ (if A = B then 1 else 0) = if ∑ p ∈ A, 2 ^ p = ∑ p ∈ B, 2 ^ p then 1 else 0
    exact if_congr (geomSum_injective le_rfl).eq_iff.symm rfl rfl
  have cd : ∀ i < ND, ∑ p ∈ OA i, 2^p = code i := fun i hi => sum_image (inj i hi)
  have pp : ∀ i < ND, ∀ a, phase (occ i a) (OA i) = ph i a := fun i hi a => prod_image (inj i hi)
  have mm : ∀ i, ∀ a < 5, occ i a ∈ OA i := fun i a h => mem_image_of_mem _ (mem_range.2 h)
  have rs : ∀ i < ND, ∀ f g : ℕ → ℝ, (∀ p ∉ OA i, f p = 0) → (∀ a < 5, f (occ i a) = g a) → ∑ p ∈ range (2*NO), f p = ∑ a ∈ range 5, g a := fun i hi f g a b => by
    --> hi✝ : i✝ < ND;  dt : ∀ A ⊆ OA i✝, …;  f g : ℕ → ℝ;  a : ∀ p ∉ OA i, f p = 0
    --> b : ∀ a < 5, f (occ i a) = g a  ⊢ ∑ p ∈ range (2 * NO), f p = ∑ a ∈ range 5, g a
    rw [← sum_subset (sub i hi) fun p _ => a p, OA, sum_image (inj i hi)]; /-> ⊢ ∑ x ∈ range 5, f (occ i x) = ∑ a ∈ range 5, g a -/ exact sc b
  have z : ∀ A p, p ∉ A → ann p (basis A) = 0 := fun A p h => by simp [ann_basis, h]
  have z2 : ∀ A p q, p ∉ A → ann p (ann q (basis A)) = 0 := fun A p q h => by rw [ann_ann, z _ _ h]; /-> A : Finset ℕ;  p q : ℕ;  h : p ∉ A  ⊢ -(ann q) 0 = 0 -/ simp
  have pe : ∀ A p q, p ∈ A → phase q (A.erase p) = phase q A*if p < q then -1 else 1 := fun A p q h => by
    --> A : Finset ℕ;  p q : ℕ;  h : p ∈ A  ⊢ phase q (A.erase p) = phase q A * if p < q then -1 else 1
    unfold phase; rw [← mul_prod_erase A _ h]; /-> ⊢ (∏ q_1 ∈ A.erase p, if q_1 < q then -1 else 1) = ((if p < q then -1 else 1) * ∏ x ∈ A.erase p, if x < q then -1 else 1) * if p < q then -1 else 1 -/ split_ifs <;> ring
  refine congrArg₂ _ (congrArg₂ _ ?_ ?_) (congrArg (·/2) ?_)
  --> ⊢ -EU * ((dot (2 * NO)) (basis (OA i))) (basis (OA j)) = -EU * if code i = code j then 1 else 0
  · rw [dt _ subset_rfl, cd i hi, cd j hj]
  --> ⊢ ∑ p ∈ range (2 * NO), ∑ q ∈ range (2 * NO), (if (fun x => x % 2) p = (fun x => x % 2) q then (fun p q => oh (p / 2) (q / 2)) p q else 0) * ((dot (2 * NO)) ((ann p) (basis (OA i)))) ((ann q) (basis (OA j))) = el1 i j
  · refine rs i hi _ _ (fun p h => by simp [z _ _ h]) fun a ha => rs j hj _ _ (fun p h => by simp [z _ _ h]) fun b hb => ?_
    --> a : ℕ;  ha : a < 5;  b : ℕ;  hb : b < 5
    --> ⊢ (if (fun x => x % 2) (occ i a) = (fun x => x % 2) (occ j b) then (fun p q => oh (p / 2) (q / 2)) (occ i a) (occ j b) else 0) * ((dot (2 * NO)) ((ann (occ i a)) (basis (OA i)))) ((ann (occ j b)) (basis (OA j))) = if code i + bit j b = code j + bit i a then (if occ i a % 2 = occ j b % 2 then oh (occ i a / 2) (occ j b / 2) else 0) * (ph i a * ph j b) else 0
    have u := sum_erase_add _ (2^·) (mm i a ha)
    --> u : ∑ x ∈ (OA i).erase (occ i a), 2 ^ x + 2 ^ occ i a = ∑ x ∈ OA i, 2 ^ x
    have v := sum_erase_add _ (2^·) (mm j b hb)
    --> v : ∑ x ∈ (OA j).erase (occ j b), 2 ^ x + 2 ^ occ j b = ∑ x ∈ OA j, 2 ^ x
    simp only [ann_basis, mm i a ha, mm j b hb, if_true, map_smul, LinearMap.smul_apply, smul_eq_mul, dt _ (erase_subset _ _), pp i hi, pp j hj, bit, ← cd i hi, ← cd j hj]
    --> ⊢ … * (ph j b * (ph i a * if ∑ p ∈ (OA i).erase (occ i a), 2 ^ p = ∑ p ∈ (OA j).erase (occ j b), 2 ^ p then 1 else 0)) = if ∑ p ∈ OA i, 2 ^ p + 2 ^ occ j b = ∑ p ∈ OA j, 2 ^ p + 2 ^ occ i a then (if occ i a % 2 = occ j b % 2 then oh (occ i a / 2) (occ j b / 2) else 0) * (ph i a * ph j b) else 0
    split_ifs <;> first | omega | ring1
  --> ⊢ ∑ p ∈ range (2 * NO), ∑ q ∈ range (2 * NO), ∑ r ∈ range (2 * NO), ∑ s ∈ range (2 * NO), (if (fun x => x % 2) p = (fun x => x % 2) q ∧ (fun x => x % 2) r = (fun x => x % 2) s then … p q r s else 0) * ((dot (2 * NO)) ((ann r) ((ann p) (basis (OA i))))) ((ann s) ((ann q) (basis (OA j)))) = el2 i j
  · refine rs i hi _ _ (fun p h => by simp [z _ _ h]) fun a ha => rs j hj _ _ (fun p h => by simp [z _ _ h]) fun b hb =>
      rs i hi _ _ (fun p h => by simp [z2 _ _ _ h]) fun c hc => rs j hj _ _ (fun p h => by simp [z2 _ _ _ h]) fun d hd => ?_
    --> a : ℕ;  ha : a < 5;  b : ℕ;  hb : b < 5;  c : ℕ;  hc : c < 5;  d : ℕ;  hd : d < 5  ⊢ (long)
    by_cases n : occ i c = occ i a
    --> n : occ i c = occ i a  ⊢ (long)
    · simp [ann_basis, mm i a ha, n]
    --> n : ¬occ i c = occ i a  ⊢ (long)
    by_cases n' : occ j d = occ j b
    --> n' : occ j d = occ j b  ⊢ (long)
    · simp [ann_basis, mm j b hb, n']
    --> n' : ¬occ j d = occ j b  ⊢ (long)
    have x := mem_erase.2 ⟨n, mm i c hc⟩
    --> x : occ i c ∈ (OA i).erase (occ i a)  ⊢ (long)
    have y := mem_erase.2 ⟨n', mm j d hd⟩
    --> y : occ j d ∈ (OA j).erase (occ j b)  ⊢ (long)
    have u := sum_erase_add _ (2^·) (mm i a ha)
    --> u : ∑ x ∈ (OA i).erase (occ i a), 2 ^ x + 2 ^ occ i a = ∑ x ∈ OA i, 2 ^ x  ⊢ (long)
    have v := sum_erase_add _ (2^·) (mm j b hb)
    --> v : ∑ x ∈ (OA j).erase (occ j b), 2 ^ x + 2 ^ occ j b = ∑ x ∈ OA j, 2 ^ x  ⊢ (long)
    have u' := sum_erase_add _ (2^·) x
    --> u' : ∑ x ∈ ((OA i).erase (occ i a)).erase (occ i c), 2 ^ x + 2 ^ occ i c = ∑ x ∈ (OA i).erase (occ i a), 2 ^ x
    --> ⊢ (long)
    have v' := sum_erase_add _ (2^·) y
    --> v' : ∑ x ∈ ((OA j).erase (occ j b)).erase (occ j d), 2 ^ x + 2 ^ occ j d = ∑ x ∈ (OA j).erase (occ j b), 2 ^ x
    --> ⊢ (long)
    simp only [ann_basis, mm i a ha, mm j b hb, x, y, if_true, map_smul, LinearMap.smul_apply, smul_eq_mul, dt _ ((erase_subset _ _).trans (erase_subset _ _)), pe _ _ _ (mm i a ha), pe _ _ _ (mm j b hb), pp i hi, pp j hj, bit, ← cd i hi, ← cd j hj, ph2]
    split_ifs <;> first | ring1 | omega
end My
end
end

-- Module Main
def Main.Facts : Prop :=
  ((((Numerics.«EU») - ((Numerics.«mu0» - (Numerics.«eD»)) - (Numerics.«eL»))) - (((2 : ℝ) * (Numerics.«mu0» - (Numerics.«eD»))) - (Numerics.«eL»))) ≤ (Numerics.«rD»)) ∧
  ((Numerics.«BND») < (19.167 : ℝ)) ∧
  True
theorem Facts.Gau (h : _root_.Facts) : Gau.Facts :=
  ⟨h.1, trivial⟩
theorem Facts.One (h : _root_.Facts) : One.Facts := …  -- left out, as it's much like another proof
theorem Facts.Sdp (h : _root_.Facts) : Sdp.Facts := …  -- left out, as it's much like another proof
theorem Facts.Rad (h : _root_.Facts) : Rad.Facts := …  -- left out, as it's much like another proof
theorem Facts.Pair (h : _root_.Facts) : Pair.Facts := …  -- left out, as it's much like another proof
theorem Facts.Up (h : _root_.Facts) : Up.Facts := …  -- left out, as it's much like another proof
theorem Facts.Main (h : _root_.Facts) : Main.Facts := …  -- left out, as it's much like another proof
section
namespace My
open QM Real Finset Numerics
lemma final (G : Gau.Facts) (O : One.Facts) (R : Rad.Facts) (S : Sdp.Facts) (H : Pair.Facts) (U : Up.Facts) (M : Main.Facts) : quantity ∈ Set.Icc 0 BND := by
  have key : ∀ᶠ a in nhdsWithin 0 (Set.Ioi 0), Mol.groundValue (mean (pairSum (spike a))) ∈ Set.Icc 0 BND := by
    filter_upwards [Ioc_mem_nhdsGT (by norm_num : (0:ℝ) < 1e-15)] with a ⟨a0, a1⟩
    --> a : ℝ;  a0 : 0 < a;  a1 : a ≤ 1e-15
    have s0 := R.1.1
    --> s0 : 0 < rs
    have reg := regular_molecule 5 3 nuclei
    --> reg : Regular (molecule 5 3 nuclei)
    apply reg.groundValue_mem
    --> ⊢ ∀ᶠ (ψ : Config 5 → ℝ) in nearGround (molecule 5 3 nuclei), mean (pairSum (spike a)) ψ ∈ Set.Icc 0 BND
    filter_upwards [rad_main R (rest_b O H).1 (rest_b O H).2 M.1 (upper G U) (η := 1e-6/rs) (by positivity) a0 a1, nearGround_state (upper G U)] with ψ ⟨I, h⟩ ⟨st, e⟩
    --> ψ : Config 5 → ℝ;  I : Integrable (fun x => PS (gg a) x * ψ x ^ 2) volume
    --> h : ∫ (x : Config 5), PS (gg a) x * ψ x ^ 2 ≤ 1e-6 / rs;  st : (molecule 5 3 nuclei).IsState ψ
    --> e : (molecule 5 3 nuclei).energy ψ < nuclearRepulsion nuclei + EU
    have t : Test ψ := ⟨st.1, st.2.1⟩
    refine ⟨integral_nonneg fun x => by unfold pairSum spike; positivity, ?_⟩
    --> ⊢ mean (pairSum (spike a)) ψ ≤ BND
    have L := lower G O R S H st
    --> L : 5 * mu0 - A0 ≤ ∑ i, ((∫ (x : Config 5), gradSqOf i ψ x) / 2 + ∫ (x : Fin 5 → Space), vn (x i) * ψ x ^ 2) + ∑ i, ∑ j < i, ∫ (x : Fin 5 → Space), 1 / mfun ‖x i - x j‖ * ψ x ^ 2
    have W := reg.weight
    --> W : Weight (molecule 5 3 nuclei).potential
    rw [energy_eq W t.trial] at e
    --> e : ∑ i, (∫ (x : Config 5), gradSqOf i ψ x) / (2 * (molecule 5 3 nuclei).mass i) + ∫ (x : Fin 5 → Space), (molecule 5 3 nuclei).potential x * ψ x ^ 2 < nuclearRepulsion nuclei + EU
    have c := spike_cont a0
    --> c : Continuous (spike a)
    have I1 : Integrable fun x => pairSum (spike a) x*ψ x^2 := Test.integrable_mul (by fun_prop) (by unfold pairSum; /-> ⊢ Continuous fun x => ∑ i, ∑ j < i, spike a ‖x i - x j‖ -/ fun_prop)
    have I2 : ∀ i j, Integrable fun x : Config 5 => 1/mfun ‖x i-x j‖*ψ x^2 := fun i j => ((mi_slow R _ _).weight.mul_rapid (by fun_prop)).integrable
    have I3 := fun i => integrable_finsetSum (Iio i) fun j _ => I2 i j
    --> I3 : ∀ (i : Fin 5), Integrable (fun a => ∑ i_1 < i, 1 / mfun ‖a i - a i_1‖ * ψ a ^ 2) volume
    have I4 : ∀ i, Integrable fun x : Config 5 => vn (x i)*ψ x^2 := fun i => by unfold vn; /-> i : Fin 5  ⊢ Integrable (fun x => -(7 / ‖x i - X0‖ + 2 / ‖x i - X1‖ + 1 / ‖x i - X2‖ + 1 / ‖x i - X3‖) * ψ x ^ 2) volume -/ fun_prop
    have I5 := integrable_finsetSum univ fun i _ => I3 i
    --> I5 : Integrable (fun a => ∑ i, ∑ i_1 < i, 1 / mfun ‖a i - a i_1‖ * ψ a ^ 2) volume
    have I6 := integrable_finsetSum univ fun i _ => I4 i
    --> I6 : Integrable (fun a => ∑ i, vn (a i) * ψ a ^ 2) volume
    have I7 : Integrable fun x => (nuclearRepulsion nuclei-0.0002)*ψ x^2 := by fun_prop
    have I8 : Integrable fun x => Mol.potential x*ψ x^2 := (W.mul_rapid (by fun_prop)).integrable
    have I9 := I1.const_mul (0.9999*2*π*rs)
    --> I9 : Integrable (fun x => 0.9999 * 2 * π * rs * (pairSum (spike a) x * ψ x ^ 2)) volume
    have := integral_mono_ae ((I9.fun_add I5).fun_add (I6.fun_add I7)) (I8.fun_add (I.const_mul rs)) (by
      --> ⊢ (fun i => 0.9999 * 2 * π * rs * (pairSum (spike a) i * ψ i ^ 2) + ∑ i_1, ∑ i_2 < i_1, 1 / mfun ‖i i_1 - i i_2‖ * ψ i ^ 2 + (∑ i_1, vn (i i_1) * ψ i ^ 2 + (nuclearRepulsion nuclei - 2e-4) * ψ i ^ 2)) ≤ᵐ[volume] fun i => Mol.potential i * ψ i ^ 2 + rs * (PS (gg a) i * ψ i ^ 2)
      filter_upwards [ae_distinct] with x hx
      --> x : Fin 5 → Space;  hx : ∀ (i j : Fin 5), i ≠ j → x i ≠ x j
      --> ⊢ 0.9999 * 2 * π * rs * (pairSum (spike a) x * ψ x ^ 2) + ∑ i, ∑ i_1 < i, 1 / mfun ‖x i - x i_1‖ * ψ x ^ 2 + (∑ i, vn (x i) * ψ x ^ 2 + (nuclearRepulsion nuclei - 2e-4) * ψ x ^ 2) ≤ Mol.potential x * ψ x ^ 2 + rs * (PS (gg a) x * ψ x ^ 2)
      have : ∑ i, ∑ j ∈ Iio i, (0.9999*2*π*rs*spike a ‖x i-x j‖+1/mfun ‖x i-x j‖) ≤ ∑ i, ∑ j ∈ Iio i, (1/‖x i-x j‖+rs*gg a (x i-x j)+0.00002) := sum_le_sum fun i _ => sum_le_sum fun j hj => by
        --> i : Fin 5;  x✝ : i ∈ univ;  j : Fin 5;  hj : j ∈ Iio i
        --> ⊢ 0.9999 * 2 * π * rs * spike a ‖x i - x j‖ + 1 / mfun ‖x i - x j‖ ≤ 1 / ‖x i - x j‖ + rs * gg a (x i - x j) + 2e-5
        rw [gg, mul_add, mul_div_cancel₀ _ s0.ne']
        --> ⊢ … ≤ 1 / ‖x i - x j‖ + (rs * (0.9999 * 2 * π * spike a ‖x i - x j‖) + (1 / mfun ‖x i - x j‖ - 2e-5 - 1 / rho a (x i - x j))) + 2e-5
        linarith [one_div_le_one_div_of_le (norm_sub_pos_iff.2 (hx i j (mem_Iio.1 hj).ne')) (rho_ge' (a := a) _)]
      have n : ∑ i : Fin 5, ∑ j ∈ Iio i, (0.00002:ℝ) = 0.0002 := by simp [Fin.sum_univ_five]; /-> ⊢ 2e-5 + 2 * 2e-5 + 3 * 2e-5 + 4 * 2e-5 = 2e-4 -/ norm_num
      simp only [sum_add_distrib, ← mul_sum, n] at this
      --> this : 0.9999 * 2 * π * rs * ∑ i, ∑ i_1 < i, spike a ‖x i - x i_1‖ + ∑ x_1, ∑ x_2 < x_1, 1 / mfun ‖x x_1 - x x_2‖ ≤ ∑ x_1, ∑ x_2 < x_1, 1 / ‖x x_1 - x x_2‖ + rs * ∑ i, ∑ i_1 < i, gg a (x i - x i_1) + 2e-4
      rw [pot]; simp only [PS, pairSum, ← sum_mul]
      --> ⊢ 0.9999 * 2 * π * rs * ((∑ i, ∑ j < i, spike a ‖x i - x j‖) * ψ x ^ 2) + (∑ i, ∑ i_1 < i, 1 / mfun ‖x i - x i_1‖) * ψ x ^ 2 + ((∑ i, vn (x i)) * ψ x ^ 2 + …) ≤ (nuclearRepulsion nuclei + ∑ i, vn (x i) + ∑ i, ∑ j < i, 1 / ‖x i - x j‖) * ψ x ^ 2 + rs * ((∑ i, ∑ j < i, gg a (x i - x j)) * ψ x ^ 2)
      linarith [mul_le_mul_of_nonneg_right this (sq_nonneg (ψ x))])
    --> this : ∫ (x : Fin 5 → Space), 0.9999 * 2 * π * rs * (pairSum (spike a) x * ψ x ^ 2) + ∑ i, ∑ i_1 < i, 1 / mfun ‖x i - x i_1‖ * ψ x ^ 2 + (∑ i, vn (x i) * ψ x ^ 2 + (nuclearRepulsion nuclei - 2e-4) * ψ x ^ 2) ≤ ∫ (x : Fin 5 → Space), Mol.potential x * ψ x ^ 2 + rs * (PS (gg a) x * ψ x ^ 2)
    rw [integral_add (I9.fun_add I5) (I6.fun_add I7), integral_add I9 I5, integral_add I6 I7, integral_add I8 (I.const_mul rs), integral_finsetSum _ fun i _ => I3 i, integral_finsetSum _ fun i _ => I4 i] at this
    --> this : (∫ (a_1 : Fin 5 → Space), 0.9999 * 2 * π * rs * (pairSum (spike a) a_1 * ψ a_1 ^ 2)) + ∑ i, ∫ (a : Config 5), ∑ i_1 < i, 1 / mfun ‖a i - a i_1‖ * ψ a ^ 2 ∂volume + (∑ i, ∫ (a : Config 5), vn (a i) * ψ a ^ 2 ∂volume + ∫ (a : Config 5), (nuclearRepulsion nuclei - 2e-4) * ψ a ^ 2 ∂volume) ≤ (∫ (a : Fin 5 → Space), Mol.potential a * ψ a ^ 2) + ∫ (a_1 : Fin 5 → Space), rs * (PS (gg a) a_1 * ψ a_1 ^ 2)
    simp only [integral_const_mul, st.2.2.2, fun i => integral_finsetSum (Iio i) fun j _ => I2 i j] at this
    --> this : (0.9999 * 2 * π * rs * ∫ (a_1 : Fin 5 → Space), pairSum (spike a) a_1 * ψ a_1 ^ 2) + ∑ x, ∑ i < x, ∫ (a : Config 5), 1 / mfun ‖a x - a i‖ * ψ a ^ 2 ∂volume + (… + (nuclearRepulsion nuclei - 2e-4) * 1) ≤ … + rs * ∫ (a_1 : Fin 5 → Space), PS (gg a) a_1 * ψ a_1 ^ 2
    simp only [show ∀ i, (molecule 5 3 nuclei).mass i = 1 from fun _ => rfl, mul_one] at e
    --> e : ∑ x, (∫ (x_1 : Config 5), gradSqOf x ψ x_1) / 2 + … < nuclearRepulsion nuclei + EU
    rw [sum_add_distrib] at L
    --> L : 5 * mu0 - A0 ≤ (∑ x, (∫ (x_1 : Config 5), gradSqOf x ψ x_1) / 2 + ∑ x, ∫ (x_1 : Fin 5 → Space), vn (x_1 x) * ψ x_1 ^ 2) + …
    rw [le_div_iff₀ s0] at h
    --> h : (∫ (x : Config 5), PS (gg a) x * ψ x ^ 2) * rs ≤ 1e-6
    rw [BND, le_div_iff₀ (by positivity), mean]
    --> ⊢ (∫ (x : Fin 5 → Space), pairSum (spike a) x * ψ x ^ 2) * (0.9999 * 2 * π * rs) ≤ EU - (5 * mu0 - A0) + 201e-6
    linarith
  exact liminf_mem (key.mono fun _ h => h.1) (key.mono fun _ h => h.2).frequently
end My
theorem main : Facts → Claim (0) ∧ ¬Claim (19.167) := fun h =>
  have k := My.final h.Gau h.One h.Rad h.Sdp h.Pair h.Up h.Main
  ⟨k.1, not_le.2 (k.2.trans_lt h.Main.2.1)⟩
end
```
